# Be₂²⁺: second level: bounds proved in Lean

## Problem

I want rigorous lower and upper bounds on the second lowest energy level, in hartree, of Be₂²⁺ with its nuclei 2.8 bohr apart, among states with the symmetry ¹Σu⁺ (total spin 0, orbital angular momentum 0 about the axis, even under reflection in a plane that contains the axis, odd under inversion). Each multiplet counts as one level. The Hamiltonian is the nonrelativistic Coulomb one, with fixed point nuclei, and the energy includes their repulsion. The Lean file below gives their positions in bohr.

## Result

The exact value is between -40.366 and -27.6823. The bounds differ by 31% of the size of the lower one.

## The claim in Lean 4

```lean
import Mathlib

open MeasureTheory

abbrev Space := EuclideanSpace ℝ (Fin 3)

/-- `N` quantum particles: their masses, their potential energy, and a condition on their wave function. -/
structure Particles (N : ℕ) where
  mass : Fin N → ℝ
  potential : (Fin N → Space) → ℝ
  Allowed : ((Fin N → Space) → ℝ) → Prop

def Particles.IsState {N : ℕ} (S : Particles N) (ψ : (Fin N → Space) → ℝ) : Prop :=
  ContDiff ℝ (⊤ : ℕ∞) ψ ∧ HasCompactSupport ψ ∧ S.Allowed ψ ∧ ∫ x, ψ x ^ 2 = 1

noncomputable def kinetic {N : ℕ} (mass : Fin N → ℝ) (ψ : (Fin N → Space) → ℝ)
    (x : Fin N → Space) : ℝ :=
  ∑ i, ∑ k, fderiv ℝ ψ x (Pi.single i (EuclideanSpace.single k 1)) ^ 2 / (2 * mass i)

noncomputable def Particles.energy {N : ℕ} (S : Particles N) (ψ : (Fin N → Space) → ℝ) : ℝ :=
  ∫ x, (kinetic S.mass ψ x + S.potential x * ψ x ^ 2)

noncomputable def Particles.groundEnergy {N : ℕ} (S : Particles N) : ℝ :=
  sInf (S.energy '' {ψ | S.IsState ψ})

/-- The Pauli principle for electrons, of which the first `up` have spin up and the rest spin down. -/
def Pauli {N : ℕ} (up : ℕ) (ψ : (Fin N → Space) → ℝ) : Prop :=
  ∀ i j : Fin N, i ≠ j → (i.val < up ↔ j.val < up) → ∀ x, ψ (x ∘ Equiv.swap i j) = -ψ x

/-- The Coulomb energy of electrons at `x`, among nuclei given as (charge, position). -/
noncomputable def coulomb {N : ℕ} (nuclei : List (ℝ × Space)) (x : Fin N → Space) : ℝ :=
  ∑ i, ((∑ j ∈ Finset.Iio i, 1 / ‖x i - x j‖) - (nuclei.map fun n => n.1 / ‖x i - n.2‖).sum)

/-- The Coulomb repulsion of the nuclei, with each pair counted once. -/
noncomputable def nuclearRepulsion : List (ℝ × Space) → ℝ
  | [] => 0
  | n :: rest => (rest.map fun m => n.1 * m.1 / ‖n.2 - m.2‖).sum + nuclearRepulsion rest

/-- `N` electrons, `up` of them with spin up, among fixed nuclei. -/
noncomputable def molecule (N up : ℕ) (nuclei : List (ℝ × Space)) : Particles N where
  mass _ := 1
  potential x := coulomb nuclei x + nuclearRepulsion nuclei
  Allowed := Pauli up

/-- The same particles, with a further condition on their wave function. -/
def Particles.restrict {N : ℕ} (S : Particles N) (P : ((Fin N → Space) → ℝ) → Prop) : Particles N :=
  { S with Allowed := fun ψ => S.Allowed ψ ∧ P ψ }

/-- The same particles, with `V` added to their potential energy. -/
def Particles.perturb {N : ℕ} (S : Particles N) (V : (Fin N → Space) → ℝ) : Particles N :=
  { S with potential := fun x => S.potential x + V x }

/-- The energy levels, by the min-max principle. They are counted from 0, with multiplicity. -/
noncomputable def Particles.level {N : ℕ} (S : Particles N) (k : ℕ) : ℝ :=
  sInf {E | ∃ ψ : Fin (k + 1) → (Fin N → Space) → ℝ, ∀ c : Fin (k + 1) → ℝ, ∑ a, c a ^ 2 = 1 →
    S.IsState (∑ a, c a • ψ a) ∧ S.energy (∑ a, c a • ψ a) ≤ E}

noncomputable def mean {N : ℕ} (f ψ : (Fin N → Space) → ℝ) : ℝ :=
  ∫ x, f x * ψ x ^ 2

/-- The value of `A` in the ground state, or its least value if there are several: the lower limit of
`A ψ` as the energy of `ψ` tends to the lowest. -/
noncomputable def Particles.groundValue {N : ℕ} (S : Particles N) (A : ((Fin N → Space) → ℝ) → ℝ) : ℝ :=
  sSup {a | ∃ ε > 0, ∀ ψ, S.IsState ψ → S.energy ψ ≤ S.groundEnergy + ε → a ≤ A ψ}

/-- Fock's condition that the spin can't be raised. With `Pauli up`, it makes the total spin exactly `up - N / 2`. -/
def PureSpin {N : ℕ} (up : ℕ) (ψ : (Fin N → Space) → ℝ) : Prop :=
  ∀ j : Fin N, up ≤ j.val → ∀ x, ψ x = ∑ i : Fin N with i.val < up, ψ (x ∘ Equiv.swap i j)

/-- Applying `g` to all the positions at once multiplies `ψ` by `s`. -/
def HasSign {N : ℕ} (g : Space → Space) (s : ℝ) (ψ : (Fin N → Space) → ℝ) : Prop :=
  ∀ x, ψ (g ∘ x) = s * ψ x

noncomputable def rotateAboutZ (θ : ℝ) (r : Space) : Space :=
  !₂[Real.cos θ * r 0 - Real.sin θ * r 1, Real.sin θ * r 0 + Real.cos θ * r 1, r 2]

/-- `ψ` combines only the total orbital angular momenta `m` and `-m` about the z axis. -/
def HasAxialMomentum {N : ℕ} (m : ℕ) (ψ : (Fin N → Space) → ℝ) : Prop :=
  ∀ θ x, ψ (rotateAboutZ θ ∘ x) + ψ (rotateAboutZ (-θ) ∘ x) = 2 * Real.cos (m * θ) * ψ x

noncomputable def nuclei : List (ℝ × Space) :=
  [(4, !₂[0, 0, -1.4]), (4, !₂[0, 0, 1.4])]

noncomputable def states : Particles 6 :=
  (molecule 6 3 nuclei).restrict fun ψ =>
    PureSpin 3 ψ ∧
    HasAxialMomentum 0 ψ ∧
    HasSign (fun r => !₂[r 0, -r 1, r 2]) 1 ψ ∧
    HasSign (fun r => -r) (-1) ψ

noncomputable def quantity : ℝ :=
  states.level 1

def Claim (bound : ℝ) : Prop :=
  bound ≤ quantity
```

## Numerical facts

These assertions were checked in ball arithmetic. The proof assumes them, as the proposition `Facts` about exact real numbers, with their definitions in the namespace `Numerics`. A body of `...` stands for an array in the certificate.

```python
def al(i:Nat)->Real: ...
def ze(i:Nat)->Real: ...
def co(o:Nat,i:Nat)->Real: ...
def pa(o:Nat,i:Nat)->Real: ...
def en(i:Nat)->Real: ...
def vol(a:Real)->Real:
    return sqrt(pi/a)**3
def ov(a:Real,b:Real,d:Real)->Real:
    return exp(-(a*b/(a+b))*d)*vol(a+b)
def bo(a:Real,d:Real)->Real:
    return 2/sqrt(pi)*(sqrt(a)*boys(0,a*d))
def ce(i:Nat,j:Nat)->Real:
    return (al(i)*ze(i)+al(j)*ze(j))/(al(i)+al(j))
@table(6,6,24,24)
def de(a:Nat,b:Nat,i:Nat,j:Nat)->Real:
    return co(a,i)*co(b,j)*exp(-(al(i)*al(j)/(al(i)+al(j)))*(ze(i)-ze(j))**2)
@table(6,6)
def S1(a:Nat,b:Nat)->Real:
    return sum(de(a,b,i,j)*vol(al(i)+al(j)) for i in range(24) for j in range(24))
@table(6,6)
def T1(a:Nat,b:Nat)->Real:
    return sum(de(a,b,i,j)*(4*al(i)*al(j))*((3/(2*(al(i)+al(j)))+(ce(i,j)-ze(i))*(ce(i,j)-ze(j)))*vol(al(i)+al(j))) for i in range(24) for j in range(24))
def N1(a:Nat,b:Nat,z:Real)->Real:
    return sum(de(a,b,i,j)*(vol(al(i)+al(j))*bo(al(i)+al(j),(ce(i,j)-z)**2)) for i in range(24) for j in range(24))
@table(6,6)
def V1(a:Nat,b:Nat)->Real:
    return 4*N1(a,b,-1.4)+4*N1(a,b,1.4)
def er(p:Real,q:Real,d:Real)->Real:
    return vol(p)*vol(q)*bo(p*q/(p+q),d)
@table(24,24,24,24)
def et(i:Nat,j:Nat,k:Nat,l:Nat)->Real:
    return er(al(i)+al(j),al(k)+al(l),(ce(i,j)-ce(k,l))**2)
@table(6,6,6,6)
def J1(a:Nat,b:Nat,c:Nat,d:Nat)->Real:
    return sum(de(a,b,i,j)*sum(de(c,d,k,l)*et(i,j,k,l) for k in range(24) for l in range(24)) for i in range(24) for j in range(24))
def pm(t:Nat,i:Nat,v:Nat)->Nat:
    return v if (t//2+(1+t%2)*i)%3==2 else (t//2+(1+t%2)*i)%3
def ix(s:Nat,t:Nat,i:Nat)->Nat:
    return pm(t%6,i,2+2*s+t//36) if i<3 else pm(t//6%6,i,3+2*s-t//36)
def sg(t:Nat)->Real:
    return 1 if (t+t//6)%2==0 else -1
def SS(a:Nat,b:Nat,t:Nat,u:Nat)->Real:
    return prod(S1(ix(a,t,k),ix(b,u,k)) for k in range(6))
def R1(a:Nat,b:Nat,t:Nat,u:Nat,i:Nat)->Real:
    return prod(1 if k==i else S1(ix(a,t,k),ix(b,u,k)) for k in range(6))
def R2(a:Nat,b:Nat,t:Nat,u:Nat,i:Nat,j:Nat)->Real:
    return J1(ix(a,t,i),ix(b,u,i),ix(a,t,j),ix(b,u,j))*prod(1 if k==i or k==j else S1(ix(a,t,k),ix(b,u,k)) for k in range(6))
def TT(a:Nat,b:Nat,t:Nat,u:Nat)->Real:
    return sum(T1(ix(a,t,i),ix(b,u,i))*R1(a,b,t,u,i) for i in range(6))
def VV(a:Nat,b:Nat,t:Nat,u:Nat)->Real:
    return sum(sum(R2(a,b,t,u,i,j) if j<i else 0 for j in range(6))-V1(ix(a,t,i),ix(b,u,i))*R1(a,b,t,u,i) for i in range(6))+(40/7-en(0))*SS(a,b,t,u)
def HH(a:Nat,b:Nat)->Real:
    return sum(sg(t)*sg(u)*TT(a,b,t,u) for t in range(72) for u in range(72))/2+sum(sg(t)*sg(u)*VV(a,b,t,u) for t in range(72) for u in range(72))
def ps(r:Real)->Real:
    return pa(4,0)+pa(4,1)*r+pa(4,2)*r**2+pa(4,3)*r**4+pa(4,4)*r**7+pa(4,5)*r**15
def pd(r:Real)->Real:
    return pa(4,0)+2*pa(4,1)*r+3*pa(4,2)*r**2+5*pa(4,3)*r**4+8*pa(4,4)*r**7+16*pa(4,5)*r**15
def qq(r:Real)->Real:
    return 4/(1+r*ps(r))
def ww(r:Real)->Real:
    return sum(pa(0,k)*ov(pa(1,k),pa(1,k),r**2) for k in range(6))
def uu(r:Real)->Real:
    return sum(pa(0,k)*pa(3,k)*ov(pa(1,k),pa(2,k),r**2) for k in range(6))
def cc(k:Nat)->Real:
    return 3*ov(pa(1,k),pa(1,k),0)+pa(3,k)**2*(ov(pa(2,k),pa(2,k),0)+ov(pa(2,k),pa(2,k),7.84))
def gw(i:Nat)->Real:
    return (i/30000)**2
@table(16002)
def gr(i:Nat)->Real:
    return i/8000+30*(i/16000)**16
@table(16002)
def qt(i:Nat)->Real:
    return qq(gr(i))
@table(16001)
def lo(i:Nat)->Real:
    return uu(gr(i+1))-ps(gr(i+1))*qt(i)-pd(gr(i+1))*qt(i)**2/8-qt(i)**2/2 if i<16000 else -1-qt(i)-qt(i)**2/2
def nu(i:Nat,j:Nat)->Real:
    return (gr(i+1)**2+gr(j+1)**2-7.84)/2
def cr(i:Nat,j:Nat)->Real:
    return (qt(i+1)*qt(j+1)*(nu(i,j)/(gr(i+1)*gr(j+1))) if nu(i,j)<0 else (qt(i)*qt(j)*(nu(i,j)/(gr(i)*gr(j))) if nu(i,j)<gr(i)*gr(j) else qt(i)*qt(j))) if i<16000 and j<16000 else qt(i)*qt(j)
assert all(0<al(i) and al(23-i)==al(i) and ze(23-i)==-ze(i) and all(co(o,23-i)==(-1)**o*co(o,i) for o in range(6)) for i in range(24))
assert all(0<pa(o,k) for o in range(5) for k in range(6))
assert HH(0,0)<0 and (HH(0,1)+HH(1,0))**2<4*HH(0,0)*HH(1,1)
assert all(ww(gw(i))*gw(i+1)<=1 for i in range(600000))
assert sum(pa(0,k)*vol(pa(1,k)+pa(1,k))/(pa(1,k)*pa(1,k)/(pa(1,k)+pa(1,k))) for k in range(6))<=400
assert all((i<16000 and j<16000 and gr(i+1)+gr(j+1)<2.79999) or (i<16000 and gr(i+1)+2.80001<gr(j)) or (j<16000 and gr(j+1)+2.80001<gr(i)) or en(1)+cr(i,j)<=lo(i)+lo(j) for i in range(16001) for j in range(16001))
assert en(0)<-27.6823 and -40.366<=6*en(1)-sum(pa(0,k)*cc(k) for k in range(6))+40/7
```

The certificate's arrays, by value or by size: al: 24; ze: 24; co: 6 × 24; pa: 5 × 6; en = [-27.682300100000003, -3.7123248373340325].

## Proof

Comments that start with `-->` or `/->` are Lean's own output: what is new in the first goal and its hypotheses before the next tactic, apart from very long entries. In them, … is a subterm that hasn't changed since that goal or hypothesis was last shown.

```lean
noncomputable section
open Numerics Real
abbrev X := Fin 6 → Space
section
variable {α : Type} [MeasureSpace α] {f g : α → ℝ} {a b : ℝ}
structure HI (f : α → ℝ) (a : ℝ) : Prop where
  i : Integrable f
  e : ∫ x, f x = a
lemma HI.cg (h : HI f a) (e : ∀ x, g x = f x) (k : b=a) : HI g b := by rwa [funext e,k]
lemma HI.add (h : HI f a) (k : HI g b) : HI (fun x => f x+g x) (a+b) := ⟨h.i.add k.i, by rw [integral_add h.i k.i,h.e,k.e]⟩
lemma HI.sub (h : HI f a) (k : HI g b) : HI (fun x => f x-g x) (a-b) := ⟨h.i.sub k.i, by rw [integral_sub h.i k.i,h.e,k.e]⟩
lemma HI.cm (h : HI f a) (c : ℝ) : HI (fun x => c*f x) (c*a) := ⟨h.i.const_mul c, by rw [integral_const_mul,h.e]⟩
lemma HI.sum {ι : Type} (s : Finset ι) {f : ι → α → ℝ} {a : ι → ℝ} (h : ∀ i ∈ s, HI (f i) (a i)) : HI (fun x => ∑ i ∈ s, f i x) (∑ i ∈ s, a i) := …  -- left out, as it's much like another proof
lemma HI.s2 (n : ℕ) {f : ℕ → ℕ → α → ℝ} {a : ℕ → ℕ → ℝ} (h : ∀ i j, i<n → j<n → HI (f i j) (a i j)) : HI (fun x => ∑ i ∈ .range n, ∑ j ∈ .range n, f i j x) (∑ i ∈ .range n, ∑ j ∈ .range n, a i j) :=
  .sum _ fun i p => .sum _ fun j q => h i j (by simpa using p) (by simpa using q)
lemma HI.pos (h : ∫ x, f x = a) (p : 0<a) : HI f a := ⟨.of_integral_ne_zero (h ▸ p.ne'),h⟩
end
macro "sc" : tactic => `(tactic| refine Finset.sum_congr rfl fun _ _ => ?_)
def G (a : ℝ) (A x : Space) := exp (-a*‖x-A‖^2)
lemma ns (x : Space) : ‖x‖^2=x 0^2+x 1^2+x 2^2 := by simp [EuclideanSpace.norm_sq_eq,Fin.sum_univ_three]
lemma vp {a} (h : 0<a) : 0<vol a := by unfold vol; positivity
lemma g1 {a : ℝ} (h : 0<a) : HI (fun x : ℝ => exp (-a*x^2)) √(π/a) := .pos (integral_gaussian a) (by positivity)
lemma p3 {f : Fin 3 → ℝ → ℝ} {v : Fin 3 → ℝ} (h : ∀ k, HI (f k) (v k)) (A : Space) : HI (fun x : Space => ∏ k, f k (x k-A k)) (∏ k, v k) := by
  have m := PiLp.volume_preserving_toLp (Fin 3)
  have e := (MeasurableEquiv.toLp 2 (Fin 3 → ℝ)).measurableEmbedding
  refine ⟨(m.integrable_comp_emb e).1 (Integrable.fintype_prod fun k => (h k).i.comp_sub_right (A k)),?_⟩
  rw [← m.integral_comp e]
  refine (integral_fintype_prod_volume_eq_prod (fun k t => f k (t-A k))).trans ?_
  simp only [integral_sub_right_eq_self,(h _).e]
lemma gi {a} (h : 0<a) (A) : HI (G a A) (vol a) :=
  (p3 (fun _ => g1 h) A).cg (fun x => by simp only [G,ns,Fin.prod_univ_three,mul_add,exp_add,PiLp.sub_apply]) (by simp [vol])
lemma g2 {a : ℝ} (h : 0<a) (b c : ℝ) : HI (fun x : ℝ => (x+b)*(x+c)*exp (-a*x^2)) ((1/(2*a)+b*c)*√(π/a)) := …  -- left out, as it's proved elsewhere
lemma gk {a} (h : 0<a) (P A B : Space) (k : Fin 3) : HI (fun x : Space => (x k-A k)*(x k-B k)*G a P x) ((1/(2*a)+(P k-A k)*(P k-B k))*vol a) := by
  have H (l) : HI (fun x : ℝ => (if l=k then (x+(P k-A k))*(x+(P k-B k)) else 1)*exp (-a*x^2)) ((if l=k then 1/(2*a)+(P k-A k)*(P k-B k) else 1)*√(π/a)) := by
    split_ifs
    --> h✝ : l = k  ⊢ HI (fun x => … * rexp (-a * x ^ 2)) ((1 / (2 * a) + …) * √(π / a))
    exacts [g2 h _ _,(g1 h).cm 1]
  refine (p3 H P).cg (fun x => ?_) ?_ <;> rw [Finset.prod_mul_distrib,Finset.prod_ite_eq']
  --> x : Space
  --> ⊢ … = (if k ∈ Finset.univ then (x.ofLp k - P.ofLp k + (P.ofLp k - A.ofLp k)) * (x.ofLp k - P.ofLp k + (P.ofLp k - B.ofLp k)) else 1) * ∏ x_1, rexp (-a * (x.ofLp x_1 - P.ofLp x_1) ^ 2)
  · simp [G,ns,Fin.prod_univ_three,mul_add,exp_add]
  --> ⊢ … * vol a = (if k ∈ Finset.univ then 1 / (2 * a) + (P.ofLp k - A.ofLp k) * (P.ofLp k - B.ofLp k) else 1) * ∏ x, √(π / a)
  · simp [vol]
lemma gm {a b : ℝ} (h : 0<a+b) (A B x) : G a A x*G b B x=exp (-(a*b/(a+b))*‖A-B‖^2)*G (a+b) ((a+b)⁻¹ • (a • A+b • B)) x := by
  simp only [G,← exp_add,ns]; congr 1; simp; field_simp; ring
lemma go {a b : ℝ} (h : 0<a+b) (A B) : HI (fun x => G a A x*G b B x) (ov a b (‖A-B‖^2)) := ((gi h _).cm _).cg (gm h A B) rfl
def K (p d t : ℝ) := (√p/√(p+t^2))^3*exp (-(p*t^2/(p+t^2))*d)
lemma ki {p} (h : 0<p) (d) : ∫ t in Set.Ioi 0, K p d t = √p*boys 0 (p*d) := by
  have D (t : ℝ) : HasDerivAt (fun t => t/√(p+t^2)) (p/√(p+t^2)^3) t := by
    have q : 0<p+t^2 := by positivity
    refine ((hasDerivAt_id' t).div (((hasDerivAt_pow 2 t).const_add p).sqrt q.ne') (by positivity)).congr_deriv ?_
    --> ⊢ (1 * √(p + t ^ 2) - t * (↑2 * t ^ (2 - 1) / (2 * √(p + t ^ 2)))) / √(p + t ^ 2) ^ 2 = p / √(p + t ^ 2) ^ 3
    norm_num; field_simp; rw [sq_sqrt q.le]; /-> ⊢ p + t ^ 2 - t ^ 2 = p -/ ring
  have I : (fun t => t/√(p+t^2)) '' Set.Ioi 0 = Set.Ioo 0 1 := by
    ext u; constructor
    --> u : ℝ  ⊢ u ∈ (fun t => t / √(p + t ^ 2)) '' Set.Ioi 0 → u ∈ Set.Ioo 0 1
    · rintro ⟨t,(k : 0<t),rfl⟩
      --> t : ℝ;  k : 0 < t  ⊢ (fun t => t / √(p + t ^ 2)) t ∈ Set.Ioo 0 1
      exact ⟨by positivity,(div_lt_one (by positivity)).2 (lt_sqrt_of_sq_lt (by linarith))⟩
    --> u : ℝ  ⊢ u ∈ Set.Ioo 0 1 → u ∈ (fun t => t / √(p + t ^ 2)) '' Set.Ioi 0
    · rintro ⟨a,b⟩
      --> a : 0 < u;  b : u < 1
      have q : 0<1-u^2 := by nlinarith
      refine ⟨u*√(p/(1-u^2)),Set.mem_Ioi.2 (by positivity),?_⟩
      --> ⊢ (fun t => t / √(p + t ^ 2)) (u * √(p / (1 - u ^ 2))) = u
      have : p+(u*√(p/(1-u^2)))^2=p/(1-u^2) := by rw [mul_pow,sq_sqrt (by positivity)]; field_simp; /-> ⊢ 1 - u ^ 2 + u ^ 2 = 1 -/ ring
      simp only [this]; /-> ⊢ u * √(p / (1 - u ^ 2)) / √(p / (1 - u ^ 2)) = u -/ field_simp
  rw [boys,intervalIntegral.integral_of_le zero_le_one,integral_Ioc_eq_integral_Ioo,← I,integral_image_eq_integral_abs_deriv_smul measurableSet_Ioi (fun t _ => (D t).hasDerivWithinAt) (strictMono_of_hasDerivAt_pos D fun t => by positivity).injective.injOn,← integral_const_mul]
  --> ⊢ ∫ (t : ℝ) in Set.Ioi 0, K p d t = ∫ (a : ℝ) in Set.Ioi 0, √p * |p / √(p + a ^ 2) ^ 3| • ((a / √(p + a ^ 2)) ^ (2 * 0) * rexp (-(p * d) * (a / √(p + a ^ 2)) ^ 2))
  congr 1; ext t
  --> t : ℝ
  --> ⊢ K p d t = √p * |p / √(p + t ^ 2) ^ 3| • ((t / √(p + t ^ 2)) ^ (2 * 0) * rexp (-(p * d) * (t / √(p + t ^ 2)) ^ 2))
  rw [abs_of_pos (by positivity),div_pow t _ 2,sq_sqrt (by positivity),K,div_pow,pow_succ √p,sq_sqrt h.le,smul_eq_mul]; /-> ⊢ p * √p / √(p + t ^ 2) ^ 3 * rexp (-(p * t ^ 2 / (p + t ^ 2)) * d) = √p * (p / √(p + t ^ 2) ^ 3 * ((t / √(p + t ^ 2)) ^ (2 * 0) * rexp (-(p * d) * (t ^ 2 / (p + t ^ 2))))) -/ ring_nf
lemma cou {α : Type} [MeasureSpace α] [SFinite (volume : Measure α)] {f r : α → ℝ} {p d M : ℝ} (hp : 0<p) (hM : 0<M) (mf : Measurable f) (mr : Measurable r) (f0 : ∀ x, 0≤f x) (r0 : ∀ x, 0≤r x) (H : ∀ t : ℝ, HI (fun x => f x*exp (-t^2*r x^2)) (M*K p d t)) : HI (fun x => f x/r x) (M*bo p d) := by
  have b : 0<boys 0 (p*d) := intervalIntegral.intervalIntegral_pos_of_pos (Continuous.intervalIntegrable (by fun_prop) _ _) (fun x => by simp [exp_pos]) one_pos
  have k : Integrable (K p d) (volume.restrict (.Ioi 0)) := .of_integral_ne_zero (by rw [ki hp]; /-> ⊢ √p * boys 0 (p * d) ≠ 0 -/ positivity)
  have s := integral_integral_swap (μ:=volume.restrict (.Ioi (0:ℝ))) (ν:=volume) (f:=fun t x => f x*exp (-t^2*r x^2)) ((integrable_prod_iff (Measurable.aestronglyMeasurable (by unfold Function.uncurry; fun_prop))).2 ⟨.of_forall fun t => (H t).i,by
    --> ⊢ Integrable (fun x => ∫ (y : α), ‖Function.uncurry (fun t x => f x * rexp (-t ^ 2 * r x ^ 2)) (x, y)‖) (volume.restrict (Set.Ioi 0))
    simp only [Function.uncurry,norm_mul,norm_of_nonneg (f0 _),norm_of_nonneg (exp_nonneg _),(H _).e]; /-> ⊢ Integrable (fun x => M * K p d x) (volume.restrict (Set.Ioi 0)) -/ exact k.const_mul M⟩)
  --> s : ∫ (x : ℝ) in Set.Ioi 0, ∫ (y : α), f y * rexp (-x ^ 2 * r y ^ 2) = ∫ (y : α), ∫ (x : ℝ) in Set.Ioi 0, f y * rexp (-x ^ 2 * r y ^ 2)
  simp only [(H _).e] at s
  --> s : ∫ (x : ℝ) in Set.Ioi 0, M * K p d x = ∫ (y : α), ∫ (x : ℝ) in Set.Ioi 0, f y * rexp (-x ^ 2 * r y ^ 2)
  have e (x) : ∫ t in Set.Ioi (0:ℝ), f x*exp (-t^2*r x^2) = √π/2*(f x/r x) := by
    simp only [show ∀ t : ℝ, -t^2*r x^2= -(r x^2)*t^2 from fun t => by ring]
    --> ⊢ ∫ (t : ℝ) in Set.Ioi 0, f x * rexp (-r x ^ 2 * t ^ 2) = √π / 2 * (f x / r x)
    rw [integral_const_mul,integral_gaussian_Ioi,sqrt_div pi_pos.le,sqrt_sq (r0 x)]; /-> ⊢ f x * (√π / r x / 2) = √π / 2 * (f x / r x) -/ ring
  simp only [e] at s; simp only [integral_const_mul,ki hp] at s
  --> s : M * (√p * boys 0 (p * d)) = √π / 2 * ∫ (a : α), f a / r a
  refine .pos ?_ (by unfold bo; /-> ⊢ 0 < M * (2 / √π * (√p * boys 0 (p * d))) -/ positivity)
  --> ⊢ ∫ (x : α), f x / r x = M * bo p d
  unfold bo; field_simp; /-> ⊢ (∫ (x : α), f x / r x) * √π = M * 2 * √p * boys 0 (p * d) -/ linarith
lemma gn {p} (h : 0<p) (P C) : HI (fun x => G p P x/‖x-C‖) (vol p*bo p (‖P-C‖^2)) := by
  refine cou h (vp h) (by unfold G; fun_prop) (by fun_prop) (fun _ => exp_nonneg _) (fun _ => norm_nonneg _) fun t => (go (a:=p) (b:=t^2) (by positivity) P C).cg (fun _ => rfl) ?_
  --> t : ℝ  ⊢ vol p * K p (‖P - C‖ ^ 2) t = ov p (t ^ 2) (‖P - C‖ ^ 2)
  simp only [ov,K,vol,sqrt_div pi_pos.le]; /-> ⊢ (√π / √p) ^ 3 * ((√p / √(p + t ^ 2)) ^ 3 * rexp (-(p * t ^ 2 / (p + t ^ 2)) * ‖P - C‖ ^ 2)) = rexp (-(p * t ^ 2 / (p + t ^ 2)) * ‖P - C‖ ^ 2) * (√π / √(p + t ^ 2)) ^ 3 -/ field_simp
lemma gee {p q} (h : 0<p) (k : 0<q) (P Q) : HI (fun x : Space × Space => G p P x.1*G q Q x.2/‖x.1-x.2‖) (er p q (‖P-Q‖^2)) := by
  refine cou (by positivity) (mul_pos (vp h) (vp k)) (by unfold G; fun_prop) (by fun_prop) (fun _ => by unfold G; positivity) (fun _ => norm_nonneg _) fun t => ?_
  --> t : ℝ
  --> ⊢ HI (fun x => G p P x.1 * G q Q x.2 * rexp (-t ^ 2 * ‖x.1 - x.2‖ ^ 2)) (vol p * vol q * K (p * q / (p + q)) (‖P - Q‖ ^ 2) t)
  have a (x) : HI (fun y => G p P x*G q Q y*exp (-t^2*‖x-y‖^2)) (vol (q+t^2)*(G p P x*G (q*t^2/(q+t^2)) Q x)) :=
    ((go (a:=q) (b:=t^2) (by positivity) Q x).cm (G p P x)).cg (fun y => by rw [norm_sub_rev,mul_assoc]; rfl) (by rw [norm_sub_rev]; unfold ov G; /-> x : Space  ⊢ vol (q + t ^ 2) * (rexp (-p * ‖x - P‖ ^ 2) * rexp (-(q * t ^ 2 / (q + t ^ 2)) * ‖x - Q‖ ^ 2)) = rexp (-p * ‖x - P‖ ^ 2) * (rexp (-(q * t ^ 2 / (q + t ^ 2)) * ‖x - Q‖ ^ 2) * vol (q + t ^ 2)) -/ ring)
  have b := (go (a:=p) (b:=q*t^2/(q+t^2)) (by positivity) P Q).cm (vol (q+t^2))
  --> b : HI (fun x => vol (q + t ^ 2) * (G p P x * G (q * t ^ 2 / (q + t ^ 2)) Q x)) (vol (q + t ^ 2) * ov p (q * t ^ 2 / (q + t ^ 2)) (‖P - Q‖ ^ 2))
  have i : Integrable (fun x : Space × Space => G p P x.1*G q Q x.2*exp (-t^2*‖x.1-x.2‖^2)) (volume.prod volume) := by
    refine (integrable_prod_iff (by unfold G; fun_prop)).2 ⟨.of_forall fun x => (a x).i,b.i.congr (.of_forall fun x => (a x).e.symm.trans ?_)⟩
    --> x : Space
    --> ⊢ ∫ (x_1 : Space), G p P x * G q Q x_1 * rexp (-t ^ 2 * ‖x - x_1‖ ^ 2) = (fun x => ∫ (y : Space), ‖G p P (x, y).1 * G q Q (x, y).2 * rexp (-t ^ 2 * ‖(x, y).1 - (x, y).2‖ ^ 2)‖) x
    simp [G]
  refine ⟨i,(integral_prod _ i).trans ?_⟩
  --> ⊢ ∫ (x : Space) (y : Space), G p P (x, y).1 * G q Q (x, y).2 * rexp (-t ^ 2 * ‖(x, y).1 - (x, y).2‖ ^ 2) = vol p * vol q * K (p * q / (p + q)) (‖P - Q‖ ^ 2) t
  simp only [(a _).e,b.e]
  --> ⊢ vol (q + t ^ 2) * ov p (q * t ^ 2 / (q + t ^ 2)) (‖P - Q‖ ^ 2) = …
  have v : vol (q+t^2)*vol (p+q*t^2/(q+t^2))=vol p*vol q*(√(p*q/(p+q))/√(p*q/(p+q)+t^2))^3 := by
    simp only [vol,← mul_pow]; congr 1
    --> ⊢ √(π / (q + t ^ 2)) * √(π / (p + q * t ^ 2 / (q + t ^ 2))) = √(π / p) * √(π / q) * …
    rw [← sqrt_div (by positivity),← sqrt_mul (by positivity),← sqrt_mul (by positivity),← sqrt_mul (by positivity)]
    --> ⊢ √(π / (q + t ^ 2) * (π / (p + q * t ^ 2 / (q + t ^ 2)))) = √(π / p * (π / q) * (p * q / (p + q) / (p * q / (p + q) + t ^ 2)))
    congr 1; field_simp; /-> ⊢ q * p + t ^ 2 * (p + q) = (q + t ^ 2) * p + q * t ^ 2 -/ ring
  have e : p*(q*t^2/(q+t^2))/(p+q*t^2/(q+t^2))=p*q/(p+q)*t^2/(p*q/(p+q)+t^2) := by field_simp; /-> ⊢ t ^ 2 * (p * q + t ^ 2 * (p + q)) = t ^ 2 * (p * (q + t ^ 2) + q * t ^ 2) -/ ring
  rw [ov,K,e,mul_left_comm,v]; /-> ⊢ rexp (-(p * q / (p + q) * t ^ 2 / (p * q / (p + q) + t ^ 2)) * ‖P - Q‖ ^ 2) * (vol p * vol q * (√(p * q / (p + q)) / √(p * q / (p + q) + t ^ 2)) ^ 3) = vol p * vol q * ((√(p * q / (p + q)) / √(p * q / (p + q) + t ^ 2)) ^ 3 * rexp (-(p * q / (p + q) * t ^ 2 / (p * q / (p + q) + t ^ 2)) * ‖P - Q‖ ^ 2)) -/ ring
def Z (z : ℝ) : Space := !₂[0,0,z]
lemma zd (a b) : ‖Z a-Z b‖^2=(a-b)^2 := by simp [ns,Z]
def orb (o : ℕ) (x : Space) := ∑ i ∈ .range 24, co o i*G (al i) (Z (ze i)) x
def dor (o : ℕ) (k : Fin 3) (x : Space) := ∑ i ∈ .range 24, (-2*al i*(x k-Z (ze i) k))*(co o i*G (al i) (Z (ze i)) x)
lemma ap (F : Facts) {i j} (a : i<24) (b : j<24) : 0<al i+al j := add_pos (F.1 i a).1 (F.1 j b).1
lemma om1 (F : Facts) (a b x) {i j} (p : i<24) (q : j<24) : co a i*G (al i) (Z (ze i)) x*(co b j*G (al j) (Z (ze j)) x)=de a b i j*G (al i+al j) (Z (ce i j)) x := by
  rw [mul_mul_mul_comm,gm (ap F p q),zd,← mul_assoc]; congr 2
  --> ⊢ (al i + al j)⁻¹ • (al i • Z (ze i) + al j • Z (ze j)) = Z (ce i j)
  ext k; fin_cases k <;> simp [Z,ce]; /-> ⊢ (al i + al j)⁻¹ * (al i * ze i) + (al i + al j)⁻¹ * (al j * ze j) = (al i * ze i + al j * ze j) / (al i + al j) -/ ring
lemma om (F : Facts) (a b x) : orb a x*orb b x=∑ i ∈ .range 24, ∑ j ∈ .range 24, de a b i j*G (al i+al j) (Z (ce i j)) x := by
  rw [orb,orb,Finset.sum_mul_sum]; sc; sc; /-> x✝² : x✝³ ∈ Finset.range 24;  x✝ : x✝¹ ∈ Finset.range 24  ⊢ co a x✝³ * G (al x✝³) (Z (ze x✝³)) x * (co b x✝¹ * G (al x✝¹) (Z (ze x✝¹)) x) = de a b x✝³ x✝¹ * G (al x✝³ + al x✝¹) (Z (ce x✝³ x✝¹)) x -/ apply om1 F <;> simp_all
lemma oS (F : Facts) (a b) : HI (fun x => orb a x*orb b x) (S1 a b) :=
  (HI.s2 24 fun i j p q => (gi (ap F p q) (Z (ce i j))).cm (de a b i j)).cg (om F a b) rfl
lemma oN (F : Facts) (a b z) : HI (fun x => orb a x*orb b x/‖x-Z z‖) (N1 a b z) :=
  (HI.s2 24 fun i j p q => (gn (ap F p q) (Z (ce i j)) (Z z)).cm (de a b i j)).cg (fun x => by simp only [om F,Finset.sum_div,mul_div_assoc]) (by simp only [zd,N1])
lemma oT (F : Facts) (a b) : HI (fun x => ∑ k, dor a k x*dor b k x) (T1 a b) := by
  refine (HI.s2 24 fun i j p q => (HI.sum .univ fun k _ => gk (ap F p q) (Z (ce i j)) (Z (ze i)) (Z (ze j)) k).cm (de a b i j*(4*al i*al j))).cg (fun x => ?_) ?_
  --> x : Space
  --> ⊢ ∑ k, dor a k x * dor b k x = ∑ i ∈ Finset.range 24, ∑ j ∈ Finset.range 24, de a b i j * (4 * al i * al j) * ∑ i_1, (x.ofLp i_1 - (Z (ze i)).ofLp i_1) * (x.ofLp i_1 - (Z (ze j)).ofLp i_1) * G (al i + al j) (Z (ce i j)) x
  · simp only [dor,Finset.sum_mul_sum]
    rw [Finset.sum_comm]; refine Finset.sum_congr rfl fun i p => ?_
    --> i : ℕ;  p : i ∈ Finset.range 24
    --> ⊢ ∑ x_1, ∑ j ∈ Finset.range 24, -2 * al i * (x.ofLp x_1 - (Z (ze i)).ofLp x_1) * (co a i * G (al i) (Z (ze i)) x) * (-2 * al j * (x.ofLp x_1 - (Z (ze j)).ofLp x_1) * (co b j * G (al j) (Z (ze j)) x)) = ∑ x_1 ∈ Finset.range 24, de a b i x_1 * (4 * al i * al x_1) * ∑ x_2, (x.ofLp x_2 - (Z (ze i)).ofLp x_2) * (x.ofLp x_2 - (Z (ze x_1)).ofLp x_2) * G (al i + al x_1) (Z (ce i x_1)) x
    rw [Finset.sum_comm]; refine Finset.sum_congr rfl fun j q => ?_
    --> j : ℕ;  q : j ∈ Finset.range 24
    --> ⊢ ∑ x_1, … = de a b i j * (4 * al i * al j) * ∑ x_1, (x.ofLp x_1 - (Z (ze i)).ofLp x_1) * (x.ofLp x_1 - (Z (ze j)).ofLp x_1) * G (al i + al j) (Z (ce i j)) x
    rw [Finset.mul_sum]; refine Finset.sum_congr rfl fun k _ => ?_
    --> k : Fin 3;  x✝ : k ∈ Finset.univ
    --> ⊢ -2 * al i * (x.ofLp k - (Z (ze i)).ofLp k) * (co a i * G (al i) (Z (ze i)) x) * (-2 * al j * (x.ofLp k - (Z (ze j)).ofLp k) * (co b j * G (al j) (Z (ze j)) x)) = de a b i j * (4 * al i * al j) * ((x.ofLp k - (Z (ze i)).ofLp k) * (x.ofLp k - (Z (ze j)).ofLp k) * G (al i + al j) (Z (ce i j)) x)
    linear_combination 4*al i*al j*(x k-Z (ze i) k)*(x k-Z (ze j) k)*om1 F a b x (Finset.mem_range.1 p) (Finset.mem_range.1 q)
  --> ⊢ T1 a b = ∑ i ∈ Finset.range 24, ∑ j ∈ Finset.range 24, de a b i j * (4 * al i * al j) * ∑ i_1, (1 / (2 * (al i + al j)) + ((Z (ce i j)).ofLp i_1 - (Z (ze i)).ofLp i_1) * ((Z (ce i j)).ofLp i_1 - (Z (ze j)).ofLp i_1)) * vol (al i + al j)
  · unfold T1; sc; sc; congr 1; simp [Fin.sum_univ_three,Z,div_eq_mul_inv]; /-> x✝² : x✝³ ∈ Finset.range 24;  x✝ : x✝¹ ∈ Finset.range 24  ⊢ (3 * ((al x✝³ + al x✝¹)⁻¹ * 2⁻¹) + (ce x✝³ x✝¹ - ze x✝³) * (ce x✝³ x✝¹ - ze x✝¹)) * vol (al x✝³ + al x✝¹) = (al x✝³ + al x✝¹)⁻¹ * 2⁻¹ * vol (al x✝³ + al x✝¹) + (al x✝³ + al x✝¹)⁻¹ * 2⁻¹ * vol (al x✝³ + al x✝¹) + ((al x✝³ + al x✝¹)⁻¹ * 2⁻¹ + (ce x✝³ x✝¹ - ze x✝³) * (ce x✝³ x✝¹ - ze x✝¹)) * vol (al x✝³ + al x✝¹) -/ ring
lemma oJ (F : Facts) (a b c d) : HI (fun x : Space × Space => orb a x.1*orb b x.1*(orb c x.2*orb d x.2)/‖x.1-x.2‖) (J1 a b c d) := by
  refine (HI.s2 24 fun i j p q => (HI.s2 24 fun k l r s => (gee (ap F p q) (ap F r s) (Z (ce i j)) (Z (ce k l))).cm (de c d k l)).cm (de a b i j)).cg (fun x => ?_) (by simp only [zd,J1,et])
  --> x : Space × Space
  --> ⊢ … = ∑ i ∈ Finset.range 24, ∑ j ∈ Finset.range 24, de a b i j * ∑ i_1 ∈ Finset.range 24, ∑ j_1 ∈ Finset.range 24, de c d i_1 j_1 * (G (al i + al j) (Z (ce i j)) x.1 * G (al i_1 + al j_1) (Z (ce i_1 j_1)) x.2 / ‖x.1 - x.2‖)
  rw [om F,mul_div_assoc]; simp only [Finset.sum_mul]; sc; sc
  --> x✝² : x✝³ ∈ Finset.range 24;  x✝ : x✝¹ ∈ Finset.range 24
  --> ⊢ de a b x✝³ x✝¹ * G (al x✝³ + al x✝¹) (Z (ce x✝³ x✝¹)) x.1 * (orb c x.2 * orb d x.2 / ‖x.1 - x.2‖) = de a b x✝³ x✝¹ * ∑ i ∈ Finset.range 24, ∑ j ∈ Finset.range 24, de c d i j * (G (al x✝³ + al x✝¹) (Z (ce x✝³ x✝¹)) x.1 * G (al i + al j) (Z (ce i j)) x.2 / ‖x.1 - x.2‖)
  simp only [om F,Finset.sum_div,Finset.mul_sum]; sc; sc; /-> x✝⁶ : x✝⁷ ∈ Finset.range 24;  x✝⁴ : x✝⁵ ∈ Finset.range 24  ⊢ de a b x✝⁷ x✝⁵ * G (al x✝⁷ + al x✝⁵) (Z (ce x✝⁷ x✝⁵)) x.1 * (de c d x✝³ x✝¹ * G (al x✝³ + al x✝¹) (Z (ce x✝³ x✝¹)) x.2 / ‖x.1 - x.2‖) = de a b x✝⁷ x✝⁵ * (de c d x✝³ x✝¹ * (G (al x✝⁷ + al x✝⁵) (Z (ce x✝⁷ x✝⁵)) x.1 * G (al x✝³ + al x✝¹) (Z (ce x✝³ x✝¹)) x.2 / ‖x.1 - x.2‖)) -/ ring
lemma p0 {n} {f : Fin n → Space → ℝ} {v : Fin n → ℝ} (h : ∀ k, HI (f k) (v k)) : HI (fun x : Fin n → Space => ∏ k, f k (x k)) (∏ k, v k) := …  -- left out, as it's much like another proof
lemma pin {n} (i : Fin (n+1)) {f : Space × (Fin n → Space) → ℝ} {v} (h : HI f v) : HI (fun x : Fin (n+1) → Space => f (x i,fun k => x (i.succAbove k))) v :=
  have m := volume_preserving_piFinSuccAbove (fun _ => Space) i
  ⟨m.integrable_comp_of_integrable h.i,(m.integral_comp' f).trans h.e⟩
lemma p1 {f : Fin 6 → Space → ℝ} {v : Fin 6 → ℝ} (h : ∀ k, HI (f k) (v k)) (i) {g : Space → ℝ} {w} (H : HI g w) : HI (fun x : X => g (x i)*∏ k, if k=i then 1 else f k (x k)) (w*∏ k, if k=i then 1 else v k) := by
  have a := p0 fun k => h (i.succAbove k)
  --> a : HI (fun x => ∏ k, f (i.succAbove k) (x k)) (∏ k, v (i.succAbove k))
  refine (pin i ⟨H.i.mul_prod a.i,integral_prod_mul g (fun x : Fin 5 → Space => ∏ k, f (i.succAbove k) (x k))⟩).cg (fun x => ?_) ?_ <;> simp [Fin.prod_univ_succAbove _ i,H.e,a.e]
lemma p2 {f : Fin 6 → Space → ℝ} {v : Fin 6 → ℝ} (h : ∀ k, HI (f k) (v k)) (i j) (n : j≠i) {g : Space × Space → ℝ} {w} (H : HI g w) : HI (fun x : X => g (x i,x j)*∏ k, if k=i ∨ k=j then 1 else f k (x k)) (w*∏ k, if k=i ∨ k=j then 1 else v k) := by
  obtain ⟨j,rfl⟩ := Fin.exists_succAbove_eq n
  --> j : Fin 5;  n : i.succAbove j ≠ i
  --> ⊢ HI (fun x => g (x i, x (i.succAbove j)) * ∏ k, if k = i ∨ k = i.succAbove j then 1 else f k (x k)) (w * ∏ k, if k = i ∨ k = i.succAbove j then 1 else v k)
  let r (x : Fin 4 → Space) := ∏ k, f (i.succAbove (j.succAbove k)) (x k)
  have a : HI r _ := p0 fun k => h (i.succAbove (j.succAbove k))
  --> a : HI r (∏ k, v (i.succAbove (j.succAbove k)))
  let e := ((MeasurableEquiv.refl Space).prodCongr (MeasurableEquiv.piFinSuccAbove (fun _ => Space) j)).trans MeasurableEquiv.prodAssoc.symm
  have m : MeasurePreserving e := (volume_preserving_prodAssoc.symm _).comp ((MeasurePreserving.id volume).prod (volume_preserving_piFinSuccAbove (fun _ => Space) j))
  have b : HI (fun x : Space × (Fin 5 → Space) => g (x.1,x.2 j)*r (fun k => x.2 (j.succAbove k))) _ := ⟨m.integrable_comp_of_integrable (H.i.mul_prod a.i),(m.integral_comp' (fun z => g z.1*r z.2)).trans (integral_prod_mul g r)⟩
  --> b : HI (fun x => g (x.1, x.2 j) * r fun k => x.2 (j.succAbove k)) ((∫ (x : Space × Space), g x ∂volume) * ∫ (y : Fin 4 → Space), r y ∂volume)
  rw [H.e,a.e] at b
  --> b : HI (fun x => g (x.1, x.2 j) * r fun k => x.2 (j.succAbove k)) (w * ∏ k, v (i.succAbove (j.succAbove k)))
  refine (pin i b).cg (fun x => ?_) ?_ <;> simp [Fin.prod_univ_succAbove _ i,Fin.prod_univ_succAbove _ j,r]
abbrev Sm (f : X → ℝ) := ContDiff ℝ (⊤ : ℕ∞) f
def ev (i : Fin 6) (k : Fin 3) : X := Pi.single i (EuclideanSpace.single k 1)
def D (f : X → ℝ) (i : Fin 6) (k : Fin 3) (x : X) := fderiv ℝ f x (ev i k)
lemma sd {f} (h : Sm f) : Differentiable ℝ f := h.differentiable (by simp)
lemma dc {f} (h : Sm f) (i k) : Continuous (D f i k) := (h.continuous_fderiv (by simp)).clm_apply continuous_const
lemma dl {f} (h : Sm f) (i k x) : HasDerivAt (fun t : ℝ => f (x+t • ev i k)) (D f i k x) 0 := (sd h x).hasFDerivAt.hasLineDerivAt _
lemma dn (y A : Space) (k) : HasDerivAt (fun t : ℝ => ‖y+t • EuclideanSpace.single k 1-A‖^2) (2*(y k-A k)) 0 := by
  refine ((((hasDerivAt_id' (0:ℝ)).smul_const (EuclideanSpace.single k (1:ℝ))).const_add y).sub_const A).norm_sq.congr_deriv ?_
  simp [EuclideanSpace.inner_single_right]
lemma pot (x : X) : states.potential x=∑ i, ((∑ j, if j < i then 1/‖x i-x j‖ else 0)-(4/‖x i-Z (-1.4)‖+4/‖x i-Z 1.4‖))+40/7 := by
  have h : ‖Z (-1.4)-Z 1.4‖=2.8 := by rw [← sqrt_sq (norm_nonneg _),zd,sqrt_sq_eq_abs]; /-> ⊢ |-1.4 - 1.4| = 2.8 -/ norm_num
  change coulomb [(4,Z (-1.4)),(4,Z 1.4)] x+nuclearRepulsion [(4,Z (-1.4)),(4,Z 1.4)]=_
  --> ⊢ coulomb [(4, Z (-1.4)), (4, Z 1.4)] x + nuclearRepulsion [(4, Z (-1.4)), (4, Z 1.4)] = …
  congr 1
  --> ⊢ coulomb [(4, Z (-1.4)), (4, Z 1.4)] x = ∑ i, ((∑ j, if j < i then 1 / ‖x i - x j‖ else 0) - (4 / ‖x i - Z (-1.4)‖ + 4 / ‖x i - Z 1.4‖))
  · simp [coulomb,← Finset.sum_filter,Finset.filter_gt_eq_Iio]
  --> ⊢ nuclearRepulsion [(4, Z (-1.4)), (4, Z 1.4)] = 40 / 7
  · simp [nuclearRepulsion,h]; /-> ⊢ 4 * 4 / 2.8 = 40 / 7 -/ norm_num
lemma kin (f x) : kinetic states.mass f x=(∑ i, ∑ k, D f i k x^2)/2 := by
  simp [kinetic,states,molecule,Particles.restrict,D,ev,Finset.sum_div]
lemma ci {f g : X → ℝ} (c : HasCompactSupport f) (h : Continuous f) (k : Continuous g) : Integrable fun x => g x*f x := (k.mul h).integrable_of_hasCompactSupport c.mul_left
lemma ci2 {f g : X → ℝ} (c : HasCompactSupport f) (h : Continuous f) (k : Continuous g) : Integrable fun x => g x*f x^2 := by simpa [sq,mul_assoc] using ci c h (k.mul h)
lemma ik {f} (s : Sm f) (c : HasCompactSupport f) (i k) : Integrable fun x => D f i k x^2 := by
  simp only [sq]; /-> ⊢ Integrable (fun x => D f i k x * D f i k x) volume -/ exact ci (c.fderiv_apply ℝ _) (dc s i k) (dc s i k)
lemma loc {f g w : X → ℝ} (s : Sm f) (c : HasCompactSupport f) (i : Integrable fun x => g x/w x) (k : Continuous g) (p : ∀ x, 0<g x) : Integrable fun x => f x^2/w x := by
  have a : Continuous fun x => f x/g x*f x := (s.continuous.div k fun x => (p x).ne').mul s.continuous
  obtain ⟨C,h⟩ := a.bounded_above_of_compact_support c.mul_left
  --> C : ℝ;  h : ∀ (x : X), ‖f x / g x * f x‖ ≤ C
  exact (i.bdd_mul a.aestronglyMeasurable (.of_forall h)).congr (.of_forall fun x => by have := p x; dsimp only; /-> x : X;  this : 0 < g x  ⊢ f x / g x * f x * (g x / w x) = f x ^ 2 / w x -/ field_simp)
lemma iN {f} (s : Sm f) (c : HasCompactSupport f) (i A) : Integrable fun x => f x^2/‖x i-A‖ := by
  have h := (p1 (fun _ => gi one_pos 0) i (gn one_pos 0 A)).i
  --> h : Integrable (fun x => G 1 0 (x i) / ‖x i - A‖ * ∏ k, if k = i then 1 else G 1 0 (x k)) volume
  simp only [div_mul_eq_mul_div,G] at h
  --> h : Integrable (fun x => (rexp (-1 * ‖x i - 0‖ ^ 2) * ∏ k, if k = i then 1 else rexp (-1 * ‖x k - 0‖ ^ 2)) / ‖x i - A‖) volume
  exact loc s c h (.mul (by fun_prop) (continuous_finset_prod _ fun k _ => by split_ifs <;> fun_prop)) fun x => by positivity
lemma iV {f} (s : Sm f) (c : HasCompactSupport f) : Integrable fun x => states.potential x*f x^2 := by
  have n (i A) : Integrable fun x : X => 4/‖x i-A‖*f x^2 := ((iN s c i A).const_mul 4).congr (.of_forall fun x => by ring)
  simp only [pot,add_mul,sub_mul,Finset.sum_mul]
  --> ⊢ Integrable (fun x => ∑ x_1, (∑ i, (if i < x_1 then 1 / ‖x x_1 - x i‖ else 0) * f x ^ 2 - (4 / ‖x x_1 - Z (-1.4)‖ * f x ^ 2 + 4 / ‖x x_1 - Z 1.4‖ * f x ^ 2)) + 40 / 7 * f x ^ 2) volume
  refine .add (integrable_finset_sum _ fun i _ => .sub (integrable_finset_sum _ fun j _ => ?_) ((n _ _).add (n _ _))) (ci2 c s.continuous continuous_const)
  --> i : Fin 6;  x✝¹ : i ∈ Finset.univ;  j : Fin 6;  x✝ : j ∈ Finset.univ
  --> ⊢ Integrable (fun x => (if j < i then 1 / ‖x i - x j‖ else 0) * f x ^ 2) volume
  split_ifs with l
  swap; /-> l : ¬j < i  ⊢ Integrable (fun x => 0 * f x ^ 2) volume -/ simp
  --> l : j < i  ⊢ Integrable (fun x => 1 / ‖x i - x j‖ * f x ^ 2) volume
  have h := (p2 (fun _ => gi one_pos 0) i j l.ne (gee one_pos one_pos 0 0)).i
  --> h : Integrable (fun x => G 1 0 (x i, x j).1 * G 1 0 (x i, x j).2 / ‖(x i, x j).1 - (x i, x j).2‖ * ∏ k, if k = i ∨ k = j then 1 else G 1 0 (x k)) volume
  simp only [div_mul_eq_mul_div,G,one_mul] at h ⊢
  --> h : Integrable (fun x => (rexp (-1 * ‖x i - 0‖ ^ 2) * rexp (-1 * ‖x j - 0‖ ^ 2) * ∏ k, if k = i ∨ k = j then 1 else rexp (-1 * ‖x k - 0‖ ^ 2)) / ‖x i - x j‖) volume
  --> ⊢ Integrable (fun x => f x ^ 2 / ‖x i - x j‖) volume
  exact loc s c h (.mul (by fun_prop) (continuous_finset_prod _ fun k _ => by split_ifs <;> fun_prop)) fun x => by positivity
lemma iE {f} (s : Sm f) (c : HasCompactSupport f) : HI (fun x => kinetic states.mass f x+states.potential x*f x^2) (states.energy f) := by
  refine ⟨?_,rfl⟩; simp only [kin]
  --> ⊢ Integrable (fun x => (∑ i, ∑ k, D f i k x ^ 2) / 2 + states.potential x * f x ^ 2) volume
  exact ((integrable_finset_sum _ fun i _ => integrable_finset_sum _ fun k _ => ik s c i k).div_const 2).add (iV s c)
lemma cell (g : ℕ → ℝ) {r} (h : g 0 ≤ r) (n) : ∃ i ≤ n, g i ≤ r ∧ (i<n → r ≤ g (i+1)) := by
  induction n with
  | zero => exact ⟨0,le_rfl,h,by simp⟩
  | succ n H =>
    obtain ⟨i,a,b,c⟩ := H
    rcases le_total (g (n+1)) r with k|k
    · exact ⟨n+1,le_rfl,k,by simp⟩
    · exact ⟨i,by omega,b,fun _ => by rcases a.eq_or_lt with rfl|l; exacts [k,c l]⟩
lemma pp (F : Facts) {k} (h : k∈Finset.range 6) : 0<pa 0 k ∧ 0<pa 1 k ∧ 0<pa 2 k ∧ 0<pa 3 k := by
  refine ⟨?_,?_,?_,?_⟩ <;> exact F.2.1 _ (by omega) k (by simpa using h)
lemma p4 (F : Facts) : 0<pa 4 0 ∧ 0<pa 4 1 ∧ 0<pa 4 2 ∧ 0<pa 4 3 ∧ 0<pa 4 4 ∧ 0<pa 4 5 := by
  refine ⟨?_,?_,?_,?_,?_,?_⟩ <;> exact F.2.1 _ (by omega) _ (by omega)
lemma wl (F : Facts) {r} (h : 0<r) : ww r ≤ 1/r := by
  obtain ⟨i,a,b,c⟩ := cell gw (r:=r) (by simp [gw,h.le]) 600000
  --> i : ℕ;  a : i ≤ 600000;  b : gw i ≤ r;  c : i < 600000 → r ≤ gw (i + 1)
  rcases a.eq_or_lt with rfl|l
  --> a : 600000 ≤ 600000;  b : gw 600000 ≤ r;  c : 600000 < 600000 → r ≤ gw (600000 + 1)
  · norm_num [gw] at b
    --> b : 400 ≤ r
    refine le_trans ?_ ((div_le_div_of_nonneg_right (F.2.2.2.2.1.trans b) (sq_nonneg r)).trans_eq (by field_simp))
    --> ⊢ ww r ≤ (∑ k ∈ Finset.range 6, pa 0 k * vol (pa 1 k + pa 1 k) / (pa 1 k * pa 1 k / (pa 1 k + pa 1 k))) / r ^ 2
    rw [Finset.sum_div]; refine Finset.sum_le_sum fun k m => ?_
    --> k : ℕ;  m : k ∈ Finset.range 6  ⊢ pa 0 k * ov (pa 1 k) (pa 1 k) (r ^ 2) ≤ … / r ^ 2
    obtain ⟨p,q,-⟩ := pp F m
    --> p : 0 < pa 0 k;  q : 0 < pa 1 k
    have v := vp (add_pos q q)
    --> v : 0 < vol (pa 1 k + pa 1 k)
    have t : 0<pa 1 k*pa 1 k/(pa 1 k+pa 1 k) := by positivity
    unfold ov; generalize pa 1 k*pa 1 k/(pa 1 k+pa 1 k)=z at *
    --> z : ℝ;  t : 0 < z
    --> ⊢ pa 0 k * (rexp (-z * r ^ 2) * vol (pa 1 k + pa 1 k)) ≤ pa 0 k * vol (pa 1 k + pa 1 k) / z / r ^ 2
    have e : exp (-z*r^2) ≤ (z*r^2)⁻¹ := by rw [neg_mul,exp_neg]; /-> ⊢ (rexp (z * r ^ 2))⁻¹ ≤ (z * r ^ 2)⁻¹ -/ exact inv_anti₀ (by positivity) (by linarith [add_one_le_exp (z*r^2)])
    grw [e]; apply le_of_eq; /-> ⊢ pa 0 k * ((z * r ^ 2)⁻¹ * vol (pa 1 k + pa 1 k)) = pa 0 k * vol (pa 1 k + pa 1 k) / z / r ^ 2 -/ ring
  --> l : i < 600000
  · rw [le_div_iff₀ h]
    --> ⊢ ww r * r ≤ 1
    refine le_trans ?_ (F.2.2.2.1 i l)
    --> ⊢ ww r * r ≤ ww (gw i) * gw (i + 1)
    simp only [ww,Finset.sum_mul,ov,neg_mul]; refine Finset.sum_le_sum fun k m => ?_
    --> k : ℕ;  m : k ∈ Finset.range 6
    --> ⊢ pa 0 k * (rexp (-(pa 1 k * pa 1 k / (pa 1 k + pa 1 k) * r ^ 2)) * vol (pa 1 k + pa 1 k)) * r ≤ pa 0 k * (rexp (-(pa 1 k * pa 1 k / (pa 1 k + pa 1 k) * gw i ^ 2)) * vol (pa 1 k + pa 1 k)) * gw (i + 1)
    obtain ⟨p,q,-⟩ := pp F m
    --> p : 0 < pa 0 k;  q : 0 < pa 1 k
    have v := vp (add_pos q q)
    --> v : 0 < vol (pa 1 k + pa 1 k)
    have := c l
    --> this : r ≤ gw (i + 1)
    have : 0 ≤ gw i := sq_nonneg _
    gcongr
lemma qp (F : Facts) {r} (h : 0 ≤ r) : 0<ps r ∧ 0<pd r ∧ 0<qq r := by
  obtain ⟨_,_,_,_,_,_⟩ := p4 F
  --> left✝⁴ : 0 < pa 4 0;  left✝³ : 0 < pa 4 1;  left✝² : 0 < pa 4 2;  left✝¹ : 0 < pa 4 3
  --> left✝ : 0 < pa 4 4;  right✝ : 0 < pa 4 5
  unfold qq ps pd; /-> ⊢ 0 < pa 4 0 + pa 4 1 * r + pa 4 2 * r ^ 2 + pa 4 3 * r ^ 4 + pa 4 4 * r ^ 7 + pa 4 5 * r ^ 15 ∧ 0 < pa 4 0 + 2 * pa 4 1 * r + 3 * pa 4 2 * r ^ 2 + 5 * pa 4 3 * r ^ 4 + 8 * pa 4 4 * r ^ 7 + 16 * pa 4 5 * r ^ 15 ∧ 0 < 4 / (1 + r * (pa 4 0 + pa 4 1 * r + pa 4 2 * r ^ 2 + pa 4 3 * r ^ 4 + pa 4 4 * r ^ 7 + pa 4 5 * r ^ 15)) -/ refine ⟨?_,?_,?_⟩ <;> positivity
lemma qm (F : Facts) {r s} (h : 0 ≤ r) (l : r ≤ s) : ps r ≤ ps s ∧ pd r ≤ pd s ∧ qq s ≤ qq r ∧ uu s ≤ uu r := by
  obtain ⟨_,_,_,_,_,_⟩ := p4 F
  --> left✝⁴ : 0 < pa 4 0;  left✝³ : 0 < pa 4 1;  left✝² : 0 < pa 4 2;  left✝¹ : 0 < pa 4 3
  --> left✝ : 0 < pa 4 4;  right✝ : 0 < pa 4 5
  have := h.trans l
  --> this : 0 ≤ s
  unfold qq ps pd; refine ⟨by gcongr,by gcongr,by gcongr,Finset.sum_le_sum fun k m => ?_⟩
  --> k : ℕ;  m : k ∈ Finset.range 6
  --> ⊢ pa 0 k * pa 3 k * ov (pa 1 k) (pa 2 k) (s ^ 2) ≤ pa 0 k * pa 3 k * ov (pa 1 k) (pa 2 k) (r ^ 2)
  obtain ⟨_,p,q,_⟩ := pp F m
  --> left✝ : 0 < pa 0 k;  p : 0 < pa 1 k;  q : 0 < pa 2 k;  right✝ : 0 < pa 3 k
  have v := vp (add_pos p q)
  --> v : 0 < vol (pa 1 k + pa 2 k)
  simp only [ov,neg_mul]; /-> ⊢ pa 0 k * pa 3 k * (rexp (-(pa 1 k * pa 2 k / (pa 1 k + pa 2 k) * s ^ 2)) * vol (pa 1 k + pa 2 k)) ≤ pa 0 k * pa 3 k * (rexp (-(pa 1 k * pa 2 k / (pa 1 k + pa 2 k) * r ^ 2)) * vol (pa 1 k + pa 2 k)) -/ gcongr
def LL (r : ℝ) := uu r-ps r*qq r-pd r*qq r^2/8-qq r^2/2
lemma g0 (i) : 0 ≤ gr i := by unfold gr; /-> ⊢ 0 ≤ ↑i / 8000 + 30 * (↑i / 16000) ^ 16 -/ positivity
lemma qe (F : Facts) {r} (h : 0 ≤ r) : qq r*(1+r*ps r)=4 := by have := (qp F h).1; unfold qq; /-> this : 0 < ps r  ⊢ 4 / (1 + r * ps r) * (1 + r * ps r) = 4 -/ field_simp
lemma ll (F : Facts) {r i} (a : i ≤ 16000) (b : gr i ≤ r) (c : i<16000 → r ≤ gr (i+1)) : lo i ≤ LL r := by
  have h := (g0 i).trans b
  --> h : 0 ≤ r
  obtain ⟨p,d,q⟩ := qp F h
  --> p : 0 < ps r;  d : 0 < pd r;  q : 0 < qq r
  unfold lo LL qt; split_ifs with l
  --> l : i < 16000
  --> ⊢ uu (gr (i + 1)) - ps (gr (i + 1)) * qq (gr i) - pd (gr (i + 1)) * qq (gr i) ^ 2 / 8 - qq (gr i) ^ 2 / 2 ≤ uu r - ps r * qq r - pd r * qq r ^ 2 / 8 - qq r ^ 2 / 2
  · obtain ⟨_,_,_,_⟩ := qm F h (c l)
    --> left✝² : ps r ≤ ps (gr (i + 1));  left✝¹ : pd r ≤ pd (gr (i + 1));  left✝ : qq (gr (i + 1)) ≤ qq r
    --> right✝ : uu (gr (i + 1)) ≤ uu r
    obtain ⟨_,_,_,_⟩ := qm F (g0 i) b
    --> left✝² : ps (gr i) ≤ ps r;  left✝¹ : pd (gr i) ≤ pd r;  left✝ : qq r ≤ qq (gr i)
    --> right✝ : uu r ≤ uu (gr i)
    obtain ⟨_,_,_⟩ := qp F (g0 (i+1))
    --> left✝¹ : 0 < ps (gr (i + 1));  left✝ : 0 < pd (gr (i + 1));  right✝ : 0 < qq (gr (i + 1))
    gcongr
  --> l : ¬i < 16000
  --> ⊢ -1 - qq (gr i) - qq (gr i) ^ 2 / 2 ≤ uu r - ps r * qq r - pd r * qq r ^ 2 / 8 - qq r ^ 2 / 2
  · have m := (qm F (g0 i) b).2.2.1
    --> m : qq r ≤ qq (gr i)
    rw [show i=16000 by omega] at b; norm_num [gr] at b
    --> b : 32 ≤ r
    have e := qe F h
    --> e : qq r * (1 + r * ps r) = 4
    have u : ps r*qq r ≤ 1/2 := by nlinarith [mul_pos p q]
    have v : pd r ≤ 16*ps r := by
      obtain ⟨_,_,_,_,_,_⟩ := p4 F
      --> left✝⁴ : 0 < pa 4 0;  left✝³ : 0 < pa 4 1;  left✝² : 0 < pa 4 2;  left✝¹ : 0 < pa 4 3
      --> left✝ : 0 < pa 4 4;  right✝ : 0 < pa 4 5
      rw [← sub_nonneg]; unfold ps pd; ring_nf; /-> ⊢ 0 ≤ pa 4 0 * 15 + pa 4 1 * r * 14 + r ^ 2 * pa 4 2 * 13 + r ^ 4 * pa 4 3 * 11 + r ^ 7 * pa 4 4 * 8 -/ positivity
    have w : 0 ≤ uu r := Finset.sum_nonneg fun k m => by
      --> k : ℕ;  m : k ∈ Finset.range 6  ⊢ 0 ≤ pa 0 k * pa 3 k * ov (pa 1 k) (pa 2 k) (r ^ 2)
      obtain ⟨_,_,_,_⟩ := pp F m
      --> left✝² : 0 < pa 0 k;  left✝¹ : 0 < pa 1 k;  left✝ : 0 < pa 2 k;  right✝ : 0 < pa 3 k
      unfold ov vol; /-> ⊢ 0 ≤ pa 0 k * pa 3 k * (rexp (-(pa 1 k * pa 2 k / (pa 1 k + pa 2 k)) * r ^ 2) * √(π / (pa 1 k + pa 2 k)) ^ 3) -/ positivity
    have z : pd r*qq r ≤ 8 := by nlinarith
    nlinarith
lemma two (F : Facts) {r s d : ℝ} (hr : 0<r) (hs : 0<s) (t1 : 2.8 ≤ r+s) (t2 : r ≤ s+2.8) (t3 : s ≤ r+2.8) (d1 : d ≤ r*s) (d2 : d ≤ (r^2+s^2-7.84)/2) : en 1+qq r*qq s*(d/(r*s)) ≤ LL r+LL s := by
  obtain ⟨i,a,b,c⟩ := cell gr (r:=r) (by simp [gr,hr.le]) 16000
  --> i : ℕ;  a : i ≤ 16000;  b : gr i ≤ r;  c : i < 16000 → r ≤ gr (i + 1)
  obtain ⟨j,e,f,g⟩ := cell gr (r:=s) (by simp [gr,hs.le]) 16000
  --> j : ℕ;  e : j ≤ 16000;  f : gr j ≤ s;  g : j < 16000 → s ≤ gr (j + 1)
  rcases F.2.2.2.2.2.1 i (by omega) j (by omega) with ⟨u,v,w⟩|⟨u,w⟩|⟨v,w⟩|H
  --> u : i < 16000;  v : j < 16000;  w : gr (i + 1) + gr (j + 1) < 2.79999
  · linarith [c u,g v]
  --> u : i < 16000;  w : gr (i + 1) + 2.80001 < gr j
  · linarith [c u]
  --> v : j < 16000;  w : gr (j + 1) + 2.80001 < gr i
  · linarith [g v]
  --> H : en 1 + cr i j ≤ lo i + lo j
  suffices qq r*qq s*(d/(r*s)) ≤ cr i j by linarith [ll F a b c,ll F e f g]
  have := (qp F hr.le).2.2; have := (qp F hs.le).2.2
  --> this✝ : 0 < qq r;  this : 0 < qq s
  have := (qp F (g0 i)).2.2; have := (qp F (g0 j)).2.2; have := (qp F (g0 (j+1))).2.2
  --> this✝¹ : 0 < qq (gr i);  this✝ : 0 < qq (gr j);  this : 0 < qq (gr (j + 1))
  have := (qm F (g0 i) b).2.2.1; have := (qm F (g0 j) f).2.2.1
  --> this✝ : qq r ≤ qq (gr i);  this : qq s ≤ qq (gr j)
  have := g0 j; have := g0 (i+1); have := g0 (j+1)
  --> this✝¹ : 0 ≤ gr j;  this✝ : 0 ≤ gr (i + 1);  this : 0 ≤ gr (j + 1)
  have B : qq r*qq s*(d/(r*s)) ≤ qt i*qt j := by
    grw [(div_le_one (by positivity)).2 d1]; rw [mul_one]; unfold qt; /-> ⊢ qq r * qq s ≤ qq (gr i) * qq (gr j) -/ gcongr
  unfold cr
  --> ⊢ qq r * qq s * (d / (r * s)) ≤ if i < 16000 ∧ j < 16000 then if nu i j < 0 then qt (i + 1) * qt (j + 1) * (nu i j / (gr (i + 1) * gr (j + 1))) else if nu i j < gr i * gr j then qt i * qt j * (nu i j / (gr i * gr j)) else qt i * qt j else qt i * qt j
  by_cases l : i<16000 ∧ j<16000
  swap; /-> l : ¬(i < 16000 ∧ j < 16000) -/ rwa [if_neg l]
  --> l : i < 16000 ∧ j < 16000
  have u := c l.1; have v := g l.2
  --> u : r ≤ gr (i + 1);  v : s ≤ gr (j + 1)
  have := (qm F hr.le u).2.2.1; have := (qm F hs.le v).2.2.1
  --> this✝ : qq (gr (i + 1)) ≤ qq r;  this : qq (gr (j + 1)) ≤ qq s
  have n : d ≤ nu i j := d2.trans (by unfold nu; /-> ⊢ (r ^ 2 + s ^ 2 - 7.84) / 2 ≤ (gr (i + 1) ^ 2 + gr (j + 1) ^ 2 - 7.84) / 2 -/ gcongr)
  rw [if_pos l]; split_ifs with y z
  --> y : nu i j < 0
  --> ⊢ qq r * qq s * (d / (r * s)) ≤ qt (i + 1) * qt (j + 1) * (nu i j / (gr (i + 1) * gr (j + 1)))
  · grw [n]
    --> ⊢ qq r * qq s * (nu i j / (r * s)) ≤ qt (i + 1) * qt (j + 1) * (nu i j / (gr (i + 1) * gr (j + 1)))
    have := neg_pos.2 y
    --> this : 0 < -nu i j
    have k : qt (i+1)*qt (j+1)*(-nu i j/(gr (i+1)*gr (j+1))) ≤ qq r*qq s*(-nu i j/(r*s)) := by unfold qt; generalize -nu i j=w at *; /-> w : ℝ;  this : 0 < w  ⊢ qq (gr (i + 1)) * qq (gr (j + 1)) * (w / (gr (i + 1) * gr (j + 1))) ≤ qq r * qq s * (w / (r * s)) -/ gcongr
    linear_combination k
  --> y : ¬nu i j < 0;  z : nu i j < gr i * gr j
  --> ⊢ qq r * qq s * (d / (r * s)) ≤ qt i * qt j * (nu i j / (gr i * gr j))
  · grw [n]; have y := not_lt.1 y; have := y.trans_lt z; unfold qt; /-> y : 0 ≤ nu i j;  this : 0 < gr i * gr j  ⊢ qq r * qq s * (nu i j / (r * s)) ≤ qq (gr i) * qq (gr j) * (nu i j / (gr i * gr j)) -/ gcongr
  --> y : ¬nu i j < 0;  z : ¬nu i j < gr i * gr j  ⊢ qq r * qq s * (d / (r * s)) ≤ qt i * qt j
  · exact B
lemma ons (F : Facts) (x : X) : ∑ i, (uu ‖x i-Z (-1.4)‖+uu ‖x i-Z 1.4‖)-∑ k ∈ .range 6, pa 0 k*cc k  ≤  ∑ i, ∑ j, if j < i then ww ‖x i-x j‖ else 0 := by
  simp only [Fin.sum_univ_six,Fin.reduceLT,if_true,if_false,add_zero,zero_add,lt_self_iff_false,uu,ww,← Finset.sum_add_distrib,← Finset.sum_sub_distrib]
  refine Finset.sum_le_sum fun k m => ?_
  --> k : ℕ;  m : k ∈ Finset.range 6  ⊢ (long)
  obtain ⟨c,a,b,-⟩ := pp F m
  --> c : 0 < pa 0 k;  a : 0 < pa 1 k;  b : 0 < pa 2 k  ⊢ (long)
  let N := ![Z (-1.4),Z 1.4]
  have H := ((HI.sum .univ fun i _ => HI.sum .univ fun j _ => go (add_pos a a) (x i) (x j)).sub ((HI.sum .univ fun i _ => HI.sum .univ fun j _ => go (add_pos a b) (x i) (N j)).cm (2*pa 3 k))).add ((HI.sum .univ fun i _ => HI.sum .univ fun j _ => go (add_pos b b) (N i) (N j)).cm (pa 3 k^2))
  --> H : HI (fun x_1 => ∑ i, ∑ i_1, G (pa 1 k) (x i) x_1 * G (pa 1 k) (x i_1) x_1 - 2 * pa 3 k * ∑ i, ∑ i_1, G (pa 1 k) (x i) x_1 * G (pa 2 k) (N i_1) x_1 + pa 3 k ^ 2 * ∑ i, ∑ i_1, G (pa 2 k) (N i) x_1 * G (pa 2 k) (N i_1) x_1) (∑ i, ∑ i_1, ov (pa 1 k) (pa 1 k) (‖x i - x i_1‖ ^ 2) - 2 * pa 3 k * ∑ i, ∑ i_1, ov (pa 1 k) (pa 2 k) (‖x i - N i_1‖ ^ 2) + pa 3 k ^ 2 * ∑ i, ∑ i_1, ov (pa 2 k) (pa 2 k) (‖N i - N i_1‖ ^ 2))
  --> ⊢ (long)
  have P := le_of_le_of_eq (integral_nonneg fun y => by
    --> y : Space
    --> ⊢ 0 y ≤ ∑ i, ∑ i_1, G (pa 1 k) (x i) y * G (pa 1 k) (x i_1) y - 2 * pa 3 k * ∑ i, ∑ i_1, G (pa 1 k) (x i) y * G (pa 2 k) (N i_1) y + pa 3 k ^ 2 * ∑ i, ∑ i_1, G (pa 2 k) (N i) y * G (pa 2 k) (N i_1) y
    simp only [← Finset.sum_mul_sum,Pi.zero_apply]
    --> ⊢ 0 ≤ (∑ i, G (pa 1 k) (x i) y) * ∑ i, G (pa 1 k) (x i) y - 2 * pa 3 k * ((∑ i, G (pa 1 k) (x i) y) * ∑ j, G (pa 2 k) (N j) y) + pa 3 k ^ 2 * ((∑ j, G (pa 2 k) (N j) y) * ∑ j, G (pa 2 k) (N j) y)
    linear_combination sq_nonneg (∑ i, G (pa 1 k) (x i) y-pa 3 k*∑ i, G (pa 2 k) (N i) y)) H.e
  --> P : 0 ≤ ∑ i, ∑ i_1, ov (pa 1 k) (pa 1 k) (‖x i - x i_1‖ ^ 2) - 2 * pa 3 k * ∑ i, ∑ i_1, ov (pa 1 k) (pa 2 k) (‖x i - N i_1‖ ^ 2) + pa 3 k ^ 2 * ∑ i, ∑ i_1, ov (pa 2 k) (pa 2 k) (‖N i - N i_1‖ ^ 2)
  --> ⊢ (long)
  have e (i j) : ‖x i-x j‖=‖x j-x i‖ := norm_sub_rev _ _
  simp only [Fin.sum_univ_six,Fin.sum_univ_two,N,Matrix.cons_val_zero,Matrix.cons_val_one,zd,e,cc] at P ⊢
  norm_num at P ⊢
  linear_combination (1/2)*mul_nonneg c.le P
def rh (e : ℝ) (A y : Space) := √(‖y-A‖^2+e)
def fl (e : ℝ) (A : Space) (k : Fin 3) (y : Space) := qq (rh e A y)/rh e A y*(y k-A k)
def df (e : ℝ) (A : Space) (k : Fin 3) (y : Space) := qq (rh e A y)/rh e A y-(pd (rh e A y)*qq (rh e A y)^2/4+qq (rh e A y)/rh e A y)*((y k-A k)^2/rh e A y^2)
lemma rp {e} (h : 0<e) (A y) : 0<rh e A y ∧ ‖y-A‖ ≤ rh e A y ∧ rh e A y^2=‖y-A‖^2+e := ⟨by unfold rh; positivity,le_sqrt_of_sq_le (by linarith),sq_sqrt (by positivity)⟩
lemma fs (F : Facts) {e} (h : 0<e) (A k i) : Sm fun x => fl e A k (x i) := by
  have r : ContDiff ℝ (⊤:ℕ∞) fun x : X => rh e A (x i) := .sqrt (.add (.norm_sq ℝ (by fun_prop)) contDiff_const) fun x => by positivity
  refine .mul (.div (.div contDiff_const (by unfold ps; fun_prop) fun x => ?_) r fun x => (rp h _ _).1.ne') (by fun_prop)
  --> x : X  ⊢ 1 + rh e A (x i) * ps (rh e A (x i)) ≠ 0
  have p := (rp h A (x i)).1
  --> p : 0 < rh e A (x i)
  have := (qp F p.le).1
  --> this : 0 < ps (rh e A (x i))
  positivity
lemma fd (F : Facts) {e} (h : 0<e) (A k y) : HasDerivAt (fun t : ℝ => fl e A k (y+t • EuclideanSpace.single k 1)) (df e A k y) 0 := by
  have q (r : ℝ) (p : 0<r) : HasDerivAt qq (-pd r*qq r^2/4) r := by
    have := (qp F p.le).1
    --> this : 0 < ps r
    have m (k n) := (hasDerivAt_pow n r).const_mul (pa 4 k)
    --> m : ∀ (k n : ℕ), HasDerivAt (fun y => pa 4 k * y ^ n) (pa 4 k * (↑n * r ^ (n - 1))) r
    have d : HasDerivAt (fun r => r*ps r) (pd r) r := ((hasDerivAt_id' r).mul (((((((hasDerivAt_id' r).const_mul (pa 4 1)).const_add (pa 4 0)).add (m 2 2)).add (m 3 4)).add (m 4 7)).add (m 5 15))).congr_deriv (by simp [pd]; /-> ⊢ pa 4 0 + pa 4 1 * r + pa 4 2 * r ^ 2 + pa 4 3 * r ^ 4 + pa 4 4 * r ^ 7 + pa 4 5 * r ^ 15 + r * (pa 4 1 + pa 4 2 * (2 * r) + pa 4 3 * (4 * r ^ 3) + pa 4 4 * (7 * r ^ 6) + pa 4 5 * (15 * r ^ 14)) = pa 4 0 + 2 * pa 4 1 * r + 3 * pa 4 2 * r ^ 2 + 5 * pa 4 3 * r ^ 4 + 8 * pa 4 4 * r ^ 7 + 16 * pa 4 5 * r ^ 15 -/ ring)
    refine ((hasDerivAt_const r (4:ℝ)).div (d.const_add 1) (by positivity)).congr_deriv ?_
    --> ⊢ (0 * (1 + r * ps r) - 4 * pd r) / (1 + r * ps r) ^ 2 = -pd r * qq r ^ 2 / 4
    unfold qq; field_simp; /-> ⊢ 0 * (1 + r * ps r) - 4 * pd r = -(4 * pd r) -/ ring
  have r : HasDerivAt (fun t : ℝ => rh e A (y+t • EuclideanSpace.single k 1)) ((y k-A k)/rh e A y) 0 := (((dn y A k).add_const e).sqrt (by positivity)).congr_deriv (by simp [rh]; /-> ⊢ 2 * (y.ofLp k - A.ofLp k) / (2 * √(‖y - A‖ ^ 2 + e)) = (y.ofLp k - A.ofLp k) / √(‖y - A‖ ^ 2 + e) -/ ring)
  have l : HasDerivAt (fun t : ℝ => (y+t • EuclideanSpace.single k 1 : Space) k-A k) 1 0 := by simp; /-> ⊢ HasDerivAt (HAdd.hAdd (y.ofLp k)) 1 0 -/ exact (hasDerivAt_id' (0:ℝ)).const_add (y k)
  refine ((((q _ (rp h A (y+(0:ℝ) • EuclideanSpace.single k 1)).1).comp (0:ℝ) r).div r (rp h _ _).1.ne').mul l).congr_deriv ?_
  have := (rp h A y).1
  --> this : 0 < rh e A y  ⊢ (long)
  simp [df]; field_simp; /-> ⊢ qq (rh e A y) * ((y.ofLp k - A.ofLp k) ^ 2 * (-(pd (rh e A y) * qq (rh e A y) * rh e A y) - 4) + 4 * rh e A y ^ 2) = qq (rh e A y) * (4 * rh e A y ^ 2 - (y.ofLp k - A.ofLp k) ^ 2 * (pd (rh e A y) * qq (rh e A y) * rh e A y + 4)) -/ ring
lemma one (F : Facts) {e} (h : 0<e) (A y) : LL (rh e A y)+4/rh e A y ≤ uu ‖y-A‖+(∑ k, (df e A k y-fl e A k y^2))/2 := by
  obtain ⟨p,l,-⟩ := rp h A y
  --> p : 0 < rh e A y;  l : ‖y - A‖ ≤ rh e A y
  have u := (qm F (norm_nonneg _) l).2.2.2
  --> u : uu (rh e A y) ≤ uu ‖y - A‖
  unfold df fl LL; generalize rh e A y=r at *
  --> r : ℝ;  p : 0 < r;  l : ‖y - A‖ ≤ r;  u : uu r ≤ uu ‖y - A‖
  --> ⊢ uu r - ps r * qq r - pd r * qq r ^ 2 / 8 - qq r ^ 2 / 2 + 4 / r ≤ uu ‖y - A‖ + (∑ k, (qq r / r - (pd r * qq r ^ 2 / 4 + qq r / r) * ((y.ofLp k - A.ofLp k) ^ 2 / r ^ 2) - (qq r / r * (y.ofLp k - A.ofLp k)) ^ 2)) / 2
  obtain ⟨_,_,_⟩ := qp F p.le
  --> left✝¹ : 0 < ps r;  left✝ : 0 < pd r;  right✝ : 0 < qq r
  have a : ‖y-A‖^2/r^2 ≤ 1 := (div_le_one (by positivity)).2 (by gcongr)
  have b := mul_le_mul_of_nonneg_left a (show 0 ≤ pd r*qq r^2/4+qq r/r+qq r^2 by positivity)
  --> b : (pd r * qq r ^ 2 / 4 + qq r / r + qq r ^ 2) * (‖y - A‖ ^ 2 / r ^ 2) ≤ (pd r * qq r ^ 2 / 4 + qq r / r + qq r ^ 2) * 1
  have c : 4/r=qq r/r+ps r*qq r := by rw [← qe F p.le]; /-> ⊢ qq r * (1 + r * ps r) / r = qq r / r + ps r * qq r -/ field_simp
  simp only [ns,PiLp.sub_apply,Fin.sum_univ_three] at b ⊢
  --> b : … * (((y.ofLp 0 - A.ofLp 0) ^ 2 + (y.ofLp 1 - A.ofLp 1) ^ 2 + (y.ofLp 2 - A.ofLp 2) ^ 2) / r ^ 2) ≤ …
  --> ⊢ … ≤ uu ‖y - A‖ + (qq r / r - (pd r * qq r ^ 2 / 4 + qq r / r) * ((y.ofLp 0 - A.ofLp 0) ^ 2 / r ^ 2) - (qq r / r * (y.ofLp 0 - A.ofLp 0)) ^ 2 + (qq r / r - (pd r * qq r ^ 2 / 4 + qq r / r) * ((y.ofLp 1 - A.ofLp 1) ^ 2 / r ^ 2) - (qq r / r * (y.ofLp 1 - A.ofLp 1)) ^ 2) + (qq r / r - (pd r * qq r ^ 2 / 4 + qq r / r) * ((y.ofLp 2 - A.ofLp 2) ^ 2 / r ^ 2) - (qq r / r * (y.ofLp 2 - A.ofLp 2)) ^ 2)) / 2
  linear_combination u+b/2+c
lemma both (F : Facts) {e} (h : 0<e) (A B y : Space) (d : ‖A-B‖^2=7.84) : en 1+4/rh e A y+4/rh e B y ≤ uu ‖y-A‖+uu ‖y-B‖+(∑ k, (df e A k y+df e B k y-(fl e A k y+fl e B k y)^2))/2 := by
  obtain ⟨p,l,a⟩ := rp h A y
  --> p : 0 < rh e A y;  l : ‖y - A‖ ≤ rh e A y;  a : rh e A y ^ 2 = ‖y - A‖ ^ 2 + e
  obtain ⟨q,m,b⟩ := rp h B y
  --> q : 0 < rh e B y;  m : ‖y - B‖ ≤ rh e B y;  b : rh e B y ^ 2 = ‖y - B‖ ^ 2 + e
  have n : ‖A-B‖=2.8 := by nlinarith [norm_nonneg (A-B)]
  have t1 := dist_triangle_left A B y; have t2 := dist_triangle_right y A B; have t3 := dist_triangle y A B
  --> t1 : dist A B ≤ dist y A + dist y B;  t2 : dist y A ≤ dist y B + dist A B
  --> t3 : dist y B ≤ dist y A + dist A B
  simp only [dist_eq_norm,n] at t1 t2 t3
  --> t1 : 2.8 ≤ ‖y - A‖ + ‖y - B‖;  t2 : ‖y - A‖ ≤ ‖y - B‖ + 2.8;  t3 : ‖y - B‖ ≤ ‖y - A‖ + 2.8
  have T := two F (d:=(‖y-A‖^2+‖y-B‖^2-‖A-B‖^2)/2) p q (by linarith) (le_of_sq_le_sq (by nlinarith [norm_nonneg (y-A)]) (by positivity)) (le_of_sq_le_sq (by nlinarith [norm_nonneg (y-B)]) (by positivity)) (by nlinarith [mul_le_mul l m (norm_nonneg _) p.le]) (by linarith)
  --> T : en 1 + qq (rh e A y) * qq (rh e B y) * ((‖y - A‖ ^ 2 + ‖y - B‖ ^ 2 - ‖A - B‖ ^ 2) / 2 / (rh e A y * rh e B y)) ≤ LL (rh e A y) + LL (rh e B y)
  have u := one F h A y; have v := one F h B y
  --> u : LL (rh e A y) + 4 / rh e A y ≤ uu ‖y - A‖ + (∑ k, (df e A k y - fl e A k y ^ 2)) / 2
  --> v : LL (rh e B y) + 4 / rh e B y ≤ uu ‖y - B‖ + (∑ k, (df e B k y - fl e B k y ^ 2)) / 2
  simp only [ns,PiLp.sub_apply,Fin.sum_univ_three,fl] at T u v ⊢
  --> T : en 1 + qq (rh e A y) * qq (rh e B y) * (((y.ofLp 0 - A.ofLp 0) ^ 2 + (y.ofLp 1 - A.ofLp 1) ^ 2 + (y.ofLp 2 - A.ofLp 2) ^ 2 + ((y.ofLp 0 - B.ofLp 0) ^ 2 + (y.ofLp 1 - B.ofLp 1) ^ 2 + (y.ofLp 2 - B.ofLp 2) ^ 2) - ((A.ofLp 0 - B.ofLp 0) ^ 2 + (A.ofLp 1 - B.ofLp 1) ^ 2 + (A.ofLp 2 - B.ofLp 2) ^ 2)) / 2 / (rh e A y * rh e B y)) ≤ LL (rh e A y) + LL (rh e B y)
  --> u : LL (rh e A y) + 4 / rh e A y ≤ uu ‖y - A‖ + (df e A 0 y - (qq (rh e A y) / rh e A y * (y.ofLp 0 - A.ofLp 0)) ^ 2 + (df e A 1 y - (qq (rh e A y) / rh e A y * (y.ofLp 1 - A.ofLp 1)) ^ 2) + (df e A 2 y - (qq (rh e A y) / rh e A y * (y.ofLp 2 - A.ofLp 2)) ^ 2)) / 2
  --> v : LL (rh e B y) + 4 / rh e B y ≤ uu ‖y - B‖ + (df e B 0 y - (qq (rh e B y) / rh e B y * (y.ofLp 0 - B.ofLp 0)) ^ 2 + (df e B 1 y - (qq (rh e B y) / rh e B y * (y.ofLp 1 - B.ofLp 1)) ^ 2) + (df e B 2 y - (qq (rh e B y) / rh e B y * (y.ofLp 2 - B.ofLp 2)) ^ 2)) / 2
  --> ⊢ (long)
  linear_combination T+u+v
lemma ibp {f g} (s : Sm f) (c : HasCompactSupport f) (t : Sm g) (i k) : HI (fun x => D g i k x*f x^2+2*g x*f x*D f i k x) 0 := by
  have S : Sm fun x => g x*f x*f x := (t.mul s).mul s
  have C : HasCompactSupport fun x => g x*f x*f x := c.mul_left
  have I : Integrable (D (fun x => g x*f x*f x) i k) := (dc S i k).integrable_of_hasCompactSupport (C.fderiv_apply ℝ _)
  have H := integral_mul_fderiv_eq_neg_fderiv_mul_of_integrable (μ:=volume) (f:=fun _ : X => (1:ℝ)) (g:=fun x => g x*f x*f x) (v:=ev i k) (by simp) (I.const_mul 1) (ci C S.continuous continuous_const) (by simp) (fun x _ => sd S x)
  --> H : ∫ (x : X), 1 * (fderiv ℝ (fun x => g x * f x * f x) x) (ev i k) = -∫ (x : X), (fderiv ℝ (fun x => 1) x) (ev i k) * (g x * f x * f x)
  refine (HI.mk I (a:=0) (by simpa [D] using H)).cg (fun x => ?_) rfl
  --> x : X  ⊢ D g i k x * f x ^ 2 + 2 * g x * f x * D f i k x = D (fun x => g x * f x * f x) i k x
  rw [(dl S i k x).unique (((dl t i k x).mul (dl s i k x)).mul (dl s i k x))]; simp; /-> ⊢ … = (D g i k x * f x + g x * D f i k x) * f x + g x * f x * D f i k x -/ ring
lemma ane (i j : Fin 6) : ∀ᵐ x : X, j < i → x i≠x j := by
  by_cases h : j < i
  swap; simp [h]
  have := Measure.addHaar_submodule (volume : Measure X) (LinearMap.eqLocus (LinearMap.proj i : X →ₗ[ℝ] Space) (LinearMap.proj j)) (fun e => by
    have := Submodule.eq_top_iff'.1 e (ev i 0)
    simp [ev,h.ne] at this)
  exact (measure_eq_zero_iff_ae_notMem.1 this).mono fun x k _ => k
lemma low (F : Facts) {f} (h : states.IsState f) : -40.366 ≤ states.energy f := by
  obtain ⟨s,c,-,n⟩ := h
  --> s : ContDiff ℝ (↑⊤) f;  c : HasCompactSupport f;  n : ∫ (x : Fin 6 → Space), f x ^ 2 = 1
  refine F.2.2.2.2.2.2.1.2.trans ?_
  --> ⊢ 6 * en 1 - ∑ k ∈ Finset.range 6, pa 0 k * cc k + 40 / 7 ≤ states.energy f
  let C := 6*en 1-∑ k ∈ .range 6, pa 0 k*cc k+40/7
  let R (i A e) := (∫ x, f x^2/‖x i-A‖)-∫ x, f x^2/rh e A (x i)
  have I {e} (h : 0<e) (i A) : Integrable fun x => f x^2/rh e A (x i) := by
    simp only [div_eq_inv_mul]; /-> ⊢ Integrable (fun x => (rh e A (x i))⁻¹ * f x ^ 2) volume -/ exact ci2 c s.continuous (.inv₀ (by unfold rh; fun_prop) fun x => (rp h _ _).1.ne')
  have P : ∀ᶠ e : ℝ in nhdsWithin 0 (.Ioi 0), 0<e := self_mem_nhdsWithin
  have T (i A) : Filter.Tendsto (R i A) (nhdsWithin 0 (.Ioi 0)) (nhds ((∫ x, f x^2/‖x i-A‖)-∫ x, f x^2/‖x i-A‖)) := by
    have a : ∀ᵐ x : X, 0<‖x i-A‖ := (Measure.ae_eval_ne (fun _ => volume) i A).mono fun x h => norm_sub_pos_iff.2 h
    refine .const_sub _ (tendsto_integral_filter_of_dominated_convergence _ (P.mono fun e h => (I h i A).1) (P.mono fun e h => a.mono fun x p => ?_) (iN s c i A) (a.mono fun x p => ?_))
    --> e : ℝ;  h : 0 < e;  x : X;  p : 0 < ‖x i - A‖  ⊢ ‖f x ^ 2 / rh e A (x i)‖ ≤ f x ^ 2 / ‖x i - A‖
    · obtain ⟨_,_,-⟩ := rp h A (x i)
      --> left✝¹ : 0 < rh e A (x i);  left✝ : ‖x i - A‖ ≤ rh e A (x i)
      rw [norm_of_nonneg (by positivity)]; /-> ⊢ f x ^ 2 / rh e A (x i) ≤ f x ^ 2 / ‖x i - A‖ -/ gcongr
    --> x : X;  p : 0 < ‖x i - A‖
    --> ⊢ Filter.Tendsto (fun n => f x ^ 2 / rh n A (x i)) (nhdsWithin 0 (Set.Ioi 0)) (nhds (f x ^ 2 / ‖x i - A‖))
    · exact tendsto_const_nhds.div ((Continuous.tendsto' (by unfold rh; fun_prop) 0 _ (by simp [rh])).mono_left nhdsWithin_le_nhds) p.ne'
  have U := (tendsto_finset_sum .univ fun i _ => ((T i (Z (-1.4))).add (T i (Z 1.4))).const_mul 4).const_add (states.energy f)
  --> U : Filter.Tendsto (fun x => states.energy f + ∑ c, 4 * (R c (Z (-1.4)) x + R c (Z 1.4) x)) (nhdsWithin 0 (Set.Ioi 0)) (nhds (states.energy f + ∑ c, 4 * (((∫ (x : Fin 6 → Space), f x ^ 2 / ‖x c - Z (-1.4)‖) - ∫ (x : Fin 6 → Space), f x ^ 2 / ‖x c - Z (-1.4)‖) + ((∫ (x : Fin 6 → Space), f x ^ 2 / ‖x c - Z 1.4‖) - ∫ (x : Fin 6 → Space), f x ^ 2 / ‖x c - Z 1.4‖))))
  refine (ge_of_tendsto U (b:=C) (P.mono fun e h => ?_)).trans (by simp)
  --> e : ℝ;  h : 0 < e  ⊢ C ≤ states.energy f + ∑ c, 4 * (R c (Z (-1.4)) e + R c (Z 1.4) e)
  have r (i A) := (HI.mk (iN s c i A) rfl).sub ⟨I h i A,rfl⟩
  --> r : ∀ (i : Fin 6) (A : Space), HI (fun x => f x ^ 2 / ‖x i - A‖ - f x ^ 2 / rh e A (x i)) ((∫ (x : X), f x ^ 2 / ‖x i - A‖) - ∫ (x : X), f x ^ 2 / rh e A (x i))
  have S (i k) := (fs F h (Z (-1.4)) k i).add (fs F h (Z 1.4) k i)
  --> S : ∀ (i : Fin 6) (k : Fin 3), ContDiff ℝ ↑⊤ fun x => fl e (Z (-1.4)) k (x i) + fl e (Z 1.4) k (x i)
  have H := ((iE s c).add (HI.sum .univ fun i _ => ((r i (Z (-1.4))).add (r i (Z 1.4))).cm 4)).add (HI.sum .univ fun i _ => (HI.sum .univ fun k _ => ibp s c (S i k) i k).cm (1/2))
  have N := (HI.pos n one_pos).cm C
  --> N : HI (fun x => C * f x ^ 2) (C * 1)
  have M := integral_mono_ae N.i H.i ?_
  · rw [N.e,H.e] at M; /-> M : C * 1 ≤ states.energy f + ∑ i, 4 * (((∫ (x : X), f x ^ 2 / ‖x i - Z (-1.4)‖) - ∫ (x : X), f x ^ 2 / rh e (Z (-1.4)) (x i)) + ((∫ (x : X), f x ^ 2 / ‖x i - Z 1.4‖) - ∫ (x : X), f x ^ 2 / rh e (Z 1.4) (x i))) + ∑ i, 1 / 2 * ∑ i, 0 -/ simpa only [Finset.sum_const_zero,mul_zero,add_zero,mul_one] using M
  --> ⊢ (fun x => C * f x ^ 2) ≤ᵐ[volume] fun x => kinetic states.mass f x + states.potential x * f x ^ 2 + ∑ i, 4 * (f x ^ 2 / ‖x i - Z (-1.4)‖ - f x ^ 2 / rh e (Z (-1.4)) (x i) + (f x ^ 2 / ‖x i - Z 1.4‖ - f x ^ 2 / rh e (Z 1.4) (x i))) + ∑ i, 1 / 2 * ∑ i_1, (D (fun x => fl e (Z (-1.4)) i_1 (x i) + fl e (Z 1.4) i_1 (x i)) i i_1 x * f x ^ 2 + 2 * (fl e (Z (-1.4)) i_1 (x i) + fl e (Z 1.4) i_1 (x i)) * f x * D f i i_1 x)
  filter_upwards [ae_all_iff.2 fun i => ae_all_iff.2 (ane i)] with x hx
  --> x : Fin 6 → Space;  hx : ∀ (i i_1 : Fin 6), i_1 < i → x i ≠ x i_1  ⊢ C * f x ^ 2 ≤ …
  have d (i k) := (dl (S i k) i k x).unique (f₁':=df e (Z (-1.4)) k (x i)+df e (Z 1.4) k (x i)) (by simpa [ev] using (fd F h (Z (-1.4)) k (x i)).fun_add (fd F h (Z 1.4) k (x i)))
  --> d : ∀ (i : Fin 6) (k : Fin 3), D (fun x => fl e (Z (-1.4)) k (x i) + fl e (Z 1.4) k (x i)) i k x = df e (Z (-1.4)) k (x i) + df e (Z 1.4) k (x i)
  have o := (ons F x).trans (c:=∑ i, ∑ j, if j < i then 1/‖x i-x j‖ else 0) (by
    --> ⊢ (∑ i, ∑ j, if j < i then ww ‖x i - x j‖ else 0) ≤ ∑ i, ∑ j, if j < i then 1 / ‖x i - x j‖ else 0
    gcongr with i _ j _; split_ifs with l; /-> i : Fin 6;  a✝¹ : i ∈ Finset.univ;  j : Fin 6;  a✝ : j ∈ Finset.univ;  l : j < i  ⊢ ww ‖x i - x j‖ ≤ 1 / ‖x i - x j‖ -/ exacts [wl F (norm_sub_pos_iff.2 (hx i j l)),le_rfl])
  --> o : ∑ i, (uu ‖x i - Z (-1.4)‖ + uu ‖x i - Z 1.4‖) - ∑ k ∈ Finset.range 6, pa 0 k * cc k ≤ ∑ i, ∑ j, if j < i then 1 / ‖x i - x j‖ else 0
  have b := Finset.sum_le_sum (s:=.univ) fun i _ => both F h (Z (-1.4)) (Z 1.4) (x i) (by rw [zd]; /-> i : Fin 6;  x✝ : i ∈ Finset.univ  ⊢ (-1.4 - 1.4) ^ 2 = 7.84 -/ norm_num)
  --> b : ∑ i, (en 1 + 4 / rh e (Z (-1.4)) (x i) + 4 / rh e (Z 1.4) (x i)) ≤ ∑ i, (uu ‖x i - Z (-1.4)‖ + uu ‖x i - Z 1.4‖ + (∑ k, (df e (Z (-1.4)) k (x i) + df e (Z 1.4) k (x i) - (fl e (Z (-1.4)) k (x i) + fl e (Z 1.4) k (x i)) ^ 2)) / 2)
  have z := mul_le_mul_of_nonneg_right (add_le_add o b) (sq_nonneg (f x))
  --> z : (∑ i, (uu ‖x i - Z (-1.4)‖ + uu ‖x i - Z 1.4‖) - ∑ k ∈ Finset.range 6, pa 0 k * cc k + ∑ i, (en 1 + 4 / rh e (Z (-1.4)) (x i) + 4 / rh e (Z 1.4) (x i))) * f x ^ 2 ≤ ((∑ i, ∑ j, if j < i then 1 / ‖x i - x j‖ else 0) + ∑ i, (uu ‖x i - Z (-1.4)‖ + uu ‖x i - Z 1.4‖ + (∑ k, (df e (Z (-1.4)) k (x i) + df e (Z 1.4) k (x i) - (fl e (Z (-1.4)) k (x i) + fl e (Z 1.4) k (x i)) ^ 2)) / 2)) * f x ^ 2
  have w : 0 ≤ ∑ i, ∑ k, (D f i k x+(fl e (Z (-1.4)) k (x i)+fl e (Z 1.4) k (x i))*f x)^2 := by positivity
  simp only [d,kin,pot]
  --> ⊢ C * f x ^ 2 ≤ (∑ i, ∑ k, D f i k x ^ 2) / 2 + (∑ i, ((∑ j, if j < i then 1 / ‖x i - x j‖ else 0) - (4 / ‖x i - Z (-1.4)‖ + 4 / ‖x i - Z 1.4‖)) + 40 / 7) * f x ^ 2 + … + ∑ x_1, 1 / 2 * ∑ x_2, ((df e (Z (-1.4)) x_2 (x x_1) + df e (Z 1.4) x_2 (x x_1)) * f x ^ 2 + 2 * (fl e (Z (-1.4)) x_2 (x x_1) + fl e (Z 1.4) x_2 (x x_1)) * f x * D f x_1 x_2 x)
  simp only [Fin.sum_univ_six,Fin.sum_univ_three,Fin.reduceLT,if_true,if_false,C] at z w ⊢
  linear_combination z+w/2
def PP (a t : ℕ) (x : X) := ∏ k : Fin 6, orb (ix a t k) (x k)
def W (a : ℕ) (x : X) := ∑ t ∈ .range 72, sg t*PP a t x
lemma sP (a t) : Sm (PP a t) := by unfold Sm PP orb G; simp only [ns,PiLp.sub_apply]; /-> ⊢ ContDiff ℝ ↑⊤ fun x => ∏ x_1, ∑ x_2 ∈ Finset.range 24, co (ix a t ↑x_1) x_2 * rexp (-al x_2 * (((x x_1).ofLp 0 - (Z (ze x_2)).ofLp 0) ^ 2 + ((x x_1).ofLp 1 - (Z (ze x_2)).ofLp 1) ^ 2 + ((x x_1).ofLp 2 - (Z (ze x_2)).ofLp 2) ^ 2)) -/ exact contDiff_prod fun k _ => by fun_prop
lemma sW (a) : Sm (W a) := ContDiff.sum fun t _ => contDiff_const.mul (sP a t)
lemma e1 (f : Fin 6 → ℝ) (i) : ∏ k, f k=f i*∏ k, if k=i then 1 else f k := by simp [Fin.prod_univ_succAbove _ i]
lemma e2 (f : Fin 6 → ℝ) (i j) (h : j≠i) : ∏ k, f k=f i*f j*∏ k, if k=i ∨ k=j then 1 else f k := by
  rw [e1 f i,e1 _ j,if_neg h,mul_assoc]; congr 3; ext k; grind
lemma dP (a t i k x) : D (PP a t) i k x=dor (ix a t i) k (x i)*∏ l, if l=i then 1 else orb (ix a t l) (x l) := by
  have d (o y) : HasDerivAt (fun t : ℝ => orb o (y+t • EuclideanSpace.single k 1)) (dor o k y) 0 :=
    .fun_sum fun j _ => (((dn y (Z (ze j)) k).const_mul (-al j)).exp.const_mul (co o j)).congr_deriv (by simp only [G,zero_smul,add_zero]; /-> o : ℕ;  y : Space;  j : ℕ;  x✝ : j ∈ Finset.range 24  ⊢ co o j * (rexp (-al j * ‖y - Z (ze j)‖ ^ 2) * (-al j * (2 * (y.ofLp k - (Z (ze j)).ofLp k)))) = -2 * al j * (y.ofLp k - (Z (ze j)).ofLp k) * (co o j * rexp (-al j * ‖y - Z (ze j)‖ ^ 2)) -/ ring)
  refine (dl (sP a t) i k x).unique (((d _ _).mul_const _).congr_of_eventuallyEq (.of_forall fun s => ?_))
  --> s : ℝ
  --> ⊢ (fun t_1 => PP a t (x + t_1 • ev i k)) s = (fun y => orb (ix a t ↑i) (x i + y • EuclideanSpace.single k 1) * …) s
  dsimp only; rw [PP,e1 _ i]; congr 1
  --> ⊢ orb (ix a t ↑i) ((x + s • ev i k) i) = orb (ix a t ↑i) (x i + s • EuclideanSpace.single k 1)
  · simp [ev]
  --> ⊢ (∏ k_1, if k_1 = i then 1 else orb (ix a t ↑k_1) ((x + s • ev i k) k_1)) = …
  · congr 1; ext l; /-> l : Fin 6  ⊢ (if l = i then 1 else orb (ix a t ↑l) ((x + s • ev i k) l)) = if l = i then 1 else orb (ix a t ↑l) (x l) -/ split_ifs with h <;> simp [ev,h]
lemma hT (F : Facts) (a b t u) : HI (fun x => ∑ i, ∑ k, D (PP a t) i k x*D (PP b u) i k x) (TT a b t u) := by
  rw [TT,Finset.sum_range]
  --> ⊢ HI (fun x => ∑ i, ∑ k, D (PP a t) i k x * D (PP b u) i k x) (∑ i, T1 (ix a t ↑i) (ix b u ↑i) * R1 a b t u ↑i)
  refine .sum _ fun i _ => (p1 (fun k => oS F (ix a t k) (ix b u k)) i (oT F (ix a t i) (ix b u i))).cg (fun x => ?_) (by simp only [R1,Finset.prod_range,Fin.val_inj])
  --> i : Fin 6;  x✝ : i ∈ Finset.univ;  x : X
  --> ⊢ … = (∑ k, dor (ix a t ↑i) k (x i) * dor (ix b u ↑i) k (x i)) * ∏ k, if k = i then 1 else orb (ix a t ↑k) (x k) * orb (ix b u ↑k) (x k)
  rw [Finset.sum_mul]; sc; rw [dP,dP,mul_mul_mul_comm,← Finset.prod_mul_distrib]; congr 2; ext l; /-> x✝¹ : Fin 3;  x✝ : x✝¹ ∈ Finset.univ;  l : Fin 6  ⊢ ((if l = i then 1 else orb (ix a t ↑l) (x l)) * if l = i then 1 else orb (ix b u ↑l) (x l)) = if l = i then 1 else orb (ix a t ↑l) (x l) * orb (ix b u ↑l) (x l) -/ split_ifs <;> simp
lemma hS (F : Facts) (a b t u) : HI (fun x => PP a t x*PP b u x) (SS a b t u) :=
  (p0 fun k : Fin 6 => oS F (ix a t k) (ix b u k)).cg (fun x => Finset.prod_mul_distrib.symm) (Finset.prod_range _)
lemma hV (F : Facts) (a b t u) : HI (fun x => (states.potential x-en 0)*(PP a t x*PP b u x)) (VV a b t u) := by
  have s (k : Fin 6) := oS F (ix a t k) (ix b u k)
  --> s : ∀ (k : Fin 6), HI (fun x => orb (ix a t ↑k) x * orb (ix b u ↑k) x) (S1 (ix a t ↑k) (ix b u ↑k))
  have e (x) : PP a t x*PP b u x=_ := Finset.prod_mul_distrib.symm
  --> e : ∀ (x : X), PP a t x * PP b u x = ∏ x_1, orb (ix a t ↑x_1) (x x_1) * orb (ix b u ↑x_1) (x x_1)
  simp only [pot,add_sub_assoc,VV,Finset.sum_range]
  --> ⊢ HI (fun x => (∑ i, ((∑ j, if j < i then 1 / ‖x i - x j‖ else 0) - (4 / ‖x i - Z (-1.4)‖ + 4 / ‖x i - Z 1.4‖)) + (40 / 7 - en 0)) * (PP a t x * PP b u x)) (∑ i, ((∑ i_1, if ↑i_1 < ↑i then R2 a b t u ↑i ↑i_1 else 0) - V1 (ix a t ↑i) (ix b u ↑i) * R1 a b t u ↑i) + (40 / 7 - en 0) * SS a b t u)
  simp only [add_mul,Finset.sum_mul]
  --> ⊢ HI (fun x => ∑ i, … * (PP a t x * PP b u x) + (40 / 7 - en 0) * (PP a t x * PP b u x)) …
  refine .add (.sum _ fun i _ => ?_) ((hS F a b t u).cm _)
  --> i : Fin 6;  x✝ : i ∈ Finset.univ  ⊢ HI (fun x => …) …
  simp only [sub_mul,Finset.sum_mul,e,Fin.val_fin_lt]
  --> ⊢ HI (fun x => ∑ i_1, (if i_1 < i then 1 / ‖x i - x i_1‖ else 0) * ∏ x_1, orb (ix a t ↑x_1) (x x_1) * orb (ix b u ↑x_1) (x x_1) - … * ∏ x_1, orb (ix a t ↑x_1) (x x_1) * orb (ix b u ↑x_1) (x x_1)) ((∑ x, if x < i then R2 a b t u ↑i ↑x else 0) - …)
  refine .sub (.sum _ fun j _ => ?_) ?_
  --> j : Fin 6;  x✝ : j ∈ Finset.univ
  --> ⊢ HI (fun x => (if j < i then 1 / ‖x i - x j‖ else 0) * …) (if j < i then R2 a b t u ↑i ↑j else 0)
  · split_ifs with l
    --> l : j < i  ⊢ HI (fun x => 1 / ‖x i - x j‖ * …) (R2 a b t u ↑i ↑j)
    · exact (p2 s i j l.ne (oJ F (ix a t i) (ix b u i) (ix a t j) (ix b u j))).cg (fun x => by rw [e2 _ i j l.ne]; ring) (by simp only [R2,Finset.prod_range,Fin.val_inj])
    --> l : ¬j < i  ⊢ HI (fun x => 0 * ∏ x_1, orb (ix a t ↑x_1) (x x_1) * orb (ix b u ↑x_1) (x x_1)) 0
    · constructor <;> simp
  --> ⊢ HI (fun x => …) (V1 (ix a t ↑i) (ix b u ↑i) * R1 a b t u ↑i)
  · exact (p1 s i (((oN F (ix a t i) (ix b u i) (-1.4)).cm 4).add ((oN F (ix a t i) (ix b u i) 1.4).cm 4))).cg (fun x => by rw [e1 _ i]; ring) (by simp only [R1,V1,Finset.prod_range,Fin.val_inj])
lemma dW (a i k x) : D (W a) i k x=∑ t ∈ .range 72, sg t*D (PP a t) i k x := (dl (sW a) i k x).unique (.fun_sum fun t _ => (dl (sP a t) i k x).const_mul _)
lemma wT (F : Facts) (a b) : HI (fun x => ∑ i, ∑ k, D (W a) i k x*D (W b) i k x) (∑ t ∈ .range 72, ∑ u ∈ .range 72, sg t*sg u*TT a b t u) := by
  refine (HI.s2 72 fun t u _ _ => (hT F a b t u).cm (sg t*sg u)).cg (fun x => ?_) rfl
  --> x : X
  --> ⊢ … = ∑ i ∈ Finset.range 72, ∑ j ∈ Finset.range 72, sg i * sg j * ∑ i_1, ∑ k, D (PP a i) i_1 k x * D (PP b j) i_1 k x
  simp only [dW,Finset.sum_mul_sum,Fin.sum_univ_six,Fin.sum_univ_three,← Finset.sum_add_distrib]; sc; sc; /-> x✝² : x✝³ ∈ Finset.range 72;  x✝ : x✝¹ ∈ Finset.range 72  ⊢ (long) -/ ring
lemma wV (F : Facts) (a b) : HI (fun x => (states.potential x-en 0)*(W a x*W b x)) (∑ t ∈ .range 72, ∑ u ∈ .range 72, sg t*sg u*VV a b t u) := by
  refine (HI.s2 72 fun t u _ _ => (hV F a b t u).cm (sg t*sg u)).cg (fun x => ?_) rfl
  --> x : Fin 6 → Space
  --> ⊢ … = ∑ i ∈ Finset.range 72, ∑ j ∈ Finset.range 72, sg i * sg j * ((states.potential x - en 0) * (PP a i x * PP b j x))
  rw [W,W,Finset.sum_mul_sum]; simp only [Finset.mul_sum]; sc; sc; /-> x✝² : x✝³ ∈ Finset.range 72;  x✝ : x✝¹ ∈ Finset.range 72  ⊢ (states.potential x - en 0) * (sg x✝³ * PP a x✝³ x * (sg x✝¹ * PP b x✝¹ x)) = sg x✝³ * sg x✝¹ * ((states.potential x - en 0) * (PP a x✝³ x * PP b x✝¹ x)) -/ ring
lemma mW (F : Facts) (a) : MemLp (W a) 2 := memLp_finset_sum _ fun t _ => ((memLp_two_iff_integrable_sq (sP a t).continuous.aestronglyMeasurable).2 (by simpa only [sq] using (hS F a a t t).i)).const_mul _
lemma mD (F : Facts) (a i k) : MemLp (D (W a) i k) 2 := by
  have c := dc (sW a) i k
  --> c : Continuous (D (W a) i k)
  refine (memLp_two_iff_integrable_sq c.aestronglyMeasurable).2 ((wT F a a).i.mono' (c.pow 2).aestronglyMeasurable (.of_forall fun x => ?_))
  --> x : X  ⊢ ‖D (W a) i k x ^ 2‖ ≤ ∑ i, ∑ k, D (W a) i k x * D (W a) i k x
  rw [norm_of_nonneg (sq_nonneg _),sq,← Fintype.sum_prod_type']
  --> ⊢ D (W a) i k x * D (W a) i k x ≤ ∑ x_1, D (W a) x_1.1 x_1.2 x * D (W a) x_1.1 x_1.2 x
  exact Finset.single_le_sum (f:=fun p : Fin 6 × Fin 3 => D (W a) p.1 p.2 x*D (W a) p.1 p.2 x) (fun _ _ => mul_self_nonneg _) (Finset.mem_univ (i,k))
def dt (v : ℕ) (x y z : Space) := orb 0 x*(orb 1 y*orb v z-orb v y*orb 1 z)-orb 1 x*(orb 0 y*orb v z-orb v y*orb 0 z)+orb v x*(orb 0 y*orb 1 z-orb 1 y*orb 0 z)
lemma We (a x) : W a x=dt (2+2*a) (x 0) (x 1) (x 2)*dt (3+2*a) (x 3) (x 4) (x 5)+dt (3+2*a) (x 0) (x 1) (x 2)*dt (2+2*a) (x 3) (x 4) (x 5) := by
  simp only [W,Finset.sum_range_succ,PP,Fin.prod_univ_six]
  simp [sg,ix,pm,dt,show 2+2*a+1=3+2*a by omega,show 3+2*a-1=2+2*a by omega]; ring
def bu : ContDiffBump (0:ℝ) := ⟨1,2,one_pos,one_lt_two⟩
def ch (x : X) : ℝ := bu (∑ i, ‖x i‖^2)
lemma sC : Sm ch := bu.contDiff.comp (ContDiff.sum fun i _ => .norm_sq ℝ (by fun_prop))
lemma cC : HasCompactSupport ch := by
  refine .intro (isCompact_closedBall 0 2) fun x h => bu.zero_of_le_dist ?_
  --> x : X;  h : x ∉ Metric.closedBall 0 2  ⊢ bu.rOut ≤ dist (∑ i, ‖x i‖ ^ 2) 0
  rw [mem_closedBall_zero_iff,pi_norm_le_iff_of_nonneg zero_le_two] at h; push Not at h
  --> h : ∃ i, 2 < ‖x i‖
  obtain ⟨i,h⟩ := h
  --> i : Fin 6;  h : 2 < ‖x i‖
  have := Finset.single_le_sum (fun i _ => sq_nonneg ‖x i‖) (Finset.mem_univ i)
  --> this : ‖x i‖ ^ 2 ≤ ∑ x_1, ‖x x_1‖ ^ 2
  rw [dist_zero_right,norm_of_nonneg (by positivity)]; change (2:ℝ)≤_; /-> ⊢ 2 ≤ ∑ i, ‖x i‖ ^ 2 -/ nlinarith
def Y (e : ℝ) (a : ℕ) (x : X) := ch (e • x)*W a x
lemma sY (e a) : Sm (Y e a) := (sC.comp (contDiff_const_smul e)).mul (sW a)
lemma dY (e a i k x) : D (Y e a) i k x=e*D ch i k (e • x)*W a x+ch (e • x)*D (W a) i k x := by
  have h : HasFDerivAt (Y e a) _ x := ((sd sC (e • x)).hasFDerivAt.comp x ((hasFDerivAt_id x).const_smul e)).mul (sd (sW a) x).hasFDerivAt
  --> h : HasFDerivAt (Y e a) ((ch ∘ HSMul.hSMul e) x • fderiv ℝ (W a) x + W a x • fderiv ℝ ch (e • x) ∘SL (e • ContinuousLinearMap.id ℝ X)) x
  simp [D,h.fderiv]; /-> ⊢ ch (e • x) * (fderiv ℝ (W a) x) (ev i k) + W a x * (e * (fderiv ℝ ch (e • x)) (ev i k)) = e * (fderiv ℝ ch (e • x)) (ev i k) * W a x + ch (e • x) * (fderiv ℝ (W a) x) (ev i k) -/ ring
lemma alw (F : Facts) (e p q : ℝ) : states.Allowed fun x => p*Y e 0 x+q*Y e 1 x := by
  have sw (x : X) (i j) : ch (e • (x ∘ Equiv.swap i j))=ch (e • x) := congrArg bu (Equiv.sum_comp (Equiv.swap i j) fun i => ‖e • x i‖^2)
  have iv (g : Space → Space) (h : ∀ y z, ‖g y-Z z‖^2=‖y-Z z‖^2) (a x) : Y e a (g ∘ x)=Y e a x := by
    have o (n y) : orb n (g y)=orb n y := by simp only [orb,G,h]
    have z : Z 0=0 := by ext k; /-> k : Fin 3  ⊢ (Z 0).ofLp k = WithLp.ofLp 0 k -/ fin_cases k <;> rfl
    have n (y) : ‖g y‖^2=‖y‖^2 := by simpa only [z,sub_zero] using h y 0
    simp only [Y,W,PP,ch,Pi.smul_apply,Function.comp,o,norm_smul,mul_pow,n]
  have ro (t) := iv (rotateAboutZ t) fun y z => by simp [ns,rotateAboutZ,Z]; /-> t : ℝ;  y : Space;  z : ℝ  ⊢ (cos t * y.ofLp 0 - sin t * y.ofLp 1) ^ 2 + (sin t * y.ofLp 0 + cos t * y.ofLp 1) ^ 2 = y.ofLp 0 ^ 2 + y.ofLp 1 ^ 2 -/ linear_combination (y 0^2+y 1^2)*sin_sq_add_cos_sq t
  --> ro : ∀ (t : ℝ) (a : ℕ) (x : Fin 6 → Space), Y e a (rotateAboutZ t ∘ x) = Y e a x
  refine ⟨fun i j n h x => ?_,fun j h x => ?_,fun t x => ?_,fun x => ?_,fun x => ?_⟩
  --> i j : Fin 6;  n : i ≠ j;  h : ↑i < 3 ↔ ↑j < 3;  x : Fin 6 → Space
  --> ⊢ (fun x => p * Y e 0 x + q * Y e 1 x) (x ∘ ⇑(Equiv.swap i j)) = -(fun x => p * Y e 0 x + q * Y e 1 x) x
  · have w (a) : W a (x ∘ Equiv.swap i j)= -W a x := by
      simp only [We]
      fin_cases i <;> fin_cases j <;> simp at n h <;> simp [Equiv.swap_apply_def,dt] <;> ring
    simp only [Y,sw,w]; /-> ⊢ p * (ch (e • x) * -W 0 x) + q * (ch (e • x) * -W 1 x) = -(p * (ch (e • x) * W 0 x) + q * (ch (e • x) * W 1 x)) -/ ring
  --> j : Fin 6;  h : 3 ≤ ↑j;  x : Fin 6 → Space
  --> ⊢ (fun x => p * Y e 0 x + q * Y e 1 x) x = ∑ i with ↑i < 3, (fun x => p * Y e 0 x + q * Y e 1 x) (x ∘ ⇑(Equiv.swap i j))
  · have w (a) : W a x=W a (x ∘ Equiv.swap 0 j)+W a (x ∘ Equiv.swap 1 j)+W a (x ∘ Equiv.swap 2 j) := by
      simp only [We]
      fin_cases j <;> simp at h <;> simp [Equiv.swap_apply_def,dt] <;> ring
    simp only [Y,sw,w,Finset.sum_filter,Fin.sum_univ_six]; simp; ring
  --> t : ℝ;  x : Fin 6 → Space
  --> ⊢ (fun x => p * Y e 0 x + q * Y e 1 x) (rotateAboutZ t ∘ x) + (fun x => p * Y e 0 x + q * Y e 1 x) (rotateAboutZ (-t) ∘ x) = 2 * cos (↑0 * t) * (fun x => p * Y e 0 x + q * Y e 1 x) x
  · simp [ro]; /-> ⊢ p * Y e 0 x + q * Y e 1 x + (p * Y e 0 x + q * Y e 1 x) = 2 * (p * Y e 0 x + q * Y e 1 x) -/ ring
  --> x : Fin 6 → Space
  --> ⊢ (fun x => p * Y e 0 x + q * Y e 1 x) ((fun r => !₂[r.ofLp 0, -r.ofLp 1, r.ofLp 2]) ∘ x) = 1 * (fun x => p * Y e 0 x + q * Y e 1 x) x
  · simp only [iv (fun r => !₂[r 0,-r 1,r 2]) (fun y z => by simp [ns,Z]),one_mul]
  --> x : Fin 6 → Space
  --> ⊢ (fun x => p * Y e 0 x + q * Y e 1 x) ((fun r => -r) ∘ x) = -1 * (fun x => p * Y e 0 x + q * Y e 1 x) x
  · have o (n) (h : n<6) (y) : orb n (-y)=(-1)^n*orb n y := by
      rw [orb,orb,← Finset.sum_range_reflect,Finset.mul_sum]; refine Finset.sum_congr rfl fun i m => ?_
      --> i : ℕ;  m : i ∈ Finset.range 24
      --> ⊢ co n (24 - 1 - i) * G (al (24 - 1 - i)) (Z (ze (24 - 1 - i))) (-y) = (-1) ^ n * (co n i * G (al i) (Z (ze i)) y)
      obtain ⟨-,a,b,c⟩ := F.1 i (Finset.mem_range.1 m)
      --> a : al (23 - i) = al i;  b : ze (23 - i) = -ze i;  c : ∀ o < 6, co o (23 - i) = (-1) ^ o * co o i
      rw [show 24-1-i=23-i from rfl,a,b,c n h,mul_assoc]; unfold G; congr 4; simp [ns,Z]; /-> ⊢ (-y.ofLp 2 + ze i) ^ 2 = (y.ofLp 2 - ze i) ^ 2 -/ ring
    simp [Y,ch,We,dt,o]; ring
def qd (f g : X → ℝ) (x : X) := (∑ i, ∑ k, D f i k x*D g i k x)/2+(states.potential x-en 0)*(f x*g x)
lemma cv {b c h : X → ℝ} (s : Continuous b) (t : Continuous c) (k : HasCompactSupport c) (i : Integrable h) : ∃ v : ℝ → ℝ, Continuous v ∧ ∀ e : ℝ, HI (fun x => b (e • x)*c (e • x)*h x) (v e) := by
  obtain ⟨C,H⟩ := (s.mul t).bounded_above_of_compact_support k.mul_left
  --> C : ℝ;  H : ∀ (x : X), ‖(b * c) x‖ ≤ C
  have I (e : ℝ) : Integrable fun x => b (e • x)*c (e • x)*h x := i.bdd_mul (Continuous.aestronglyMeasurable (by fun_prop)) (.of_forall fun x => H _)
  refine ⟨_,?_,fun e => ⟨I e,rfl⟩⟩
  --> ⊢ Continuous fun e => ∫ (x : X), b (e • x) * c (e • x) * h x
  exact continuous_of_dominated (fun e => (I e).1) (fun e => .of_forall fun x => by rw [norm_mul]; exact mul_le_mul_of_nonneg_right (H _) (norm_nonneg _)) (i.norm.const_mul C) (.of_forall fun x => by fun_prop)
lemma cut (F : Facts) (a b) : ∃ v : ℝ → ℝ, Continuous v ∧ v 0=HH a b ∧ ∀ e, HI (qd (Y e a) (Y e b)) (v e) := by
  have H := ((wT F a b).cm (1/2)).add (wV F a b)
  --> H : HI (fun x => 1 / 2 * ∑ i, ∑ k, D (W a) i k x * D (W b) i k x + (states.potential x - en 0) * (W a x * W b x)) (1 / 2 * ∑ t ∈ Finset.range 72, ∑ u ∈ Finset.range 72, sg t * sg u * TT a b t u + ∑ t ∈ Finset.range 72, ∑ u ∈ Finset.range 72, sg t * sg u * VV a b t u)
  obtain ⟨u,cu,U⟩ := cv sC.continuous sC.continuous cC H.i
  --> u : ℝ → ℝ;  cu : Continuous u
  --> U : ∀ (e : ℝ), HI (fun x => ch (e • x) * ch (e • x) * (1 / 2 * ∑ i, ∑ k, D (W a) i k x * D (W b) i k x + (states.potential x - en 0) * (W a x * W b x))) (u e)
  choose v c V using fun i k => cv (dc sC i k) sC.continuous cC (((mW F a).integrable_mul (mD F b i k)).add ((mW F b).integrable_mul (mD F a i k)))
  --> v : Fin 6 → Fin 3 → ℝ → ℝ;  c : ∀ (i : Fin 6) (k : Fin 3), Continuous (v i k)
  --> V : ∀ (i : Fin 6) (k : Fin 3) (e : ℝ), HI (fun x => D ch i k (e • x) * ch (e • x) * (W a * D (W b) i k + W b * D (W a) i k) x) (v i k e)
  choose w d R using fun i k => cv (dc sC i k) (dc sC i k) (cC.fderiv_apply ℝ _) ((mW F a).integrable_mul (mW F b))
  --> w : Fin 6 → Fin 3 → ℝ → ℝ;  d : ∀ (i : Fin 6) (k : Fin 3), Continuous (w i k)
  --> R : ∀ (i : Fin 6) (k : Fin 3) (e : ℝ), HI (fun x => D ch i k (e • x) * D ch i k (e • x) * (W a * W b) x) (w i k e)
  refine ⟨fun e => u e+∑ i, ∑ k, (e/2*v i k e+e^2/2*w i k e),by fun_prop,?_,fun e => ((U e).add (HI.sum .univ fun i _ => HI.sum .univ fun k _ => ((V i k e).cm (e/2)).add ((R i k e).cm (e^2/2)))).cg (fun x => ?_) rfl⟩
  --> ⊢ (fun e => u e + ∑ i, ∑ k, (e / 2 * v i k e + e ^ 2 / 2 * w i k e)) 0 = HH a b
  · have o : ch 0=1 := bu.one_of_mem_closedBall (by simp [bu])
    have z := (U 0).e
    --> z : ∫ (x : X), ch (0 • x) * ch (0 • x) * (1 / 2 * ∑ i, ∑ k, D (W a) i k x * D (W b) i k x + (states.potential x - en 0) * (W a x * W b x)) = u 0
    simp only [zero_smul,o,one_mul,H.e] at z
    --> z : 1 / 2 * ∑ t ∈ Finset.range 72, ∑ u ∈ Finset.range 72, sg t * sg u * TT a b t u + ∑ t ∈ Finset.range 72, ∑ u ∈ Finset.range 72, sg t * sg u * VV a b t u = u 0
    simp [← z,HH]; /-> ⊢ 2⁻¹ * ∑ t ∈ Finset.range 72, ∑ u ∈ Finset.range 72, sg t * sg u * TT a b t u = (∑ t ∈ Finset.range 72, ∑ u ∈ Finset.range 72, sg t * sg u * TT a b t u) / 2 -/ ring
  --> e : ℝ;  x : X
  --> ⊢ qd (Y e a) (Y e b) x = ch (e • x) * ch (e • x) * (1 / 2 * ∑ i, ∑ k, D (W a) i k x * D (W b) i k x + (states.potential x - en 0) * (W a x * W b x)) + ∑ i, ∑ i_1, (e / 2 * (D ch i i_1 (e • x) * ch (e • x) * (W a * D (W b) i i_1 + W b * D (W a) i i_1) x) + e ^ 2 / 2 * (D ch i i_1 (e • x) * D ch i i_1 (e • x) * (W a * W b) x))
  · simp only [qd,dY,Y,Fin.sum_univ_six,Fin.sum_univ_three,Pi.add_apply,Pi.mul_apply]; ring
lemma gs {a b c : ℝ} (h : ∀ p q : ℝ, p≠0 ∨ q≠0 → 0<p^2*a+2*p*q*b+q^2*c) : ∃ u v w : ℝ, ∀ s t : ℝ, (s*u+t*v)^2*a+2*(s*u+t*v)*(t*w)*b+(t*w)^2*c=s^2+t^2 := by
  have A : 0<a := by simpa using h 1 0 (by simp)
  obtain ⟨m,rfl⟩ : ∃ m, b=m*a := ⟨b/a,by field_simp⟩
  --> ⊢ ∃ u v w, ∀ (s t : ℝ), (s * u + t * v) ^ 2 * a + 2 * (s * u + t * v) * (t * w) * (m * a) + (t * w) ^ 2 * c = s ^ 2 + t ^ 2
  have B : 0<c-m^2*a := by linarith [h (-m) 1 (by simp)]
  have r {z : ℝ} (p : 0<z) : ∃ u : ℝ, u^2*z=1 := ⟨(√z)⁻¹,by rw [inv_pow,sq_sqrt p.le]; /-> z : ℝ;  p : 0 < z  ⊢ z⁻¹ * z = 1 -/ field_simp⟩
  obtain ⟨u,U⟩ := r A
  --> u : ℝ;  U : u ^ 2 * a = 1
  obtain ⟨w,V⟩ := r B
  --> w : ℝ;  V : w ^ 2 * (c - m ^ 2 * a) = 1
  exact ⟨u,-m*w,w,fun s t => by linear_combination s^2*U+t^2*V⟩
lemma upp (F : Facts) : ∃ ψ : Fin 2 → X → ℝ, ∀ c : Fin 2 → ℝ, ∑ a, c a^2=1 → states.IsState (∑ a, c a • ψ a) ∧ states.energy (∑ a, c a • ψ a)≤en 0 := by
  choose v c z V using cut F
  --> v : ℕ → ℕ → ℝ → ℝ;  c : ∀ (a b : ℕ), Continuous (v a b);  z : ∀ (a b : ℕ), v a b 0 = HH a b
  --> V : ∀ (a b : ℕ) (e : ℝ), HI (qd (Y e a) (Y e b)) (v a b e)
  have a : ∀ᶠ e in nhds 0, v 0 0 e<0 := (c 0 0).continuousAt.eventually_lt continuousAt_const (by rw [z]; /-> ⊢ HH 0 0 < 0 -/ exact F.2.2.1.1)
  have b : ∀ᶠ e in nhds 0, (v 0 1 e+v 1 0 e)^2<4*v 0 0 e*v 1 1 e := ContinuousAt.eventually_lt (Continuous.continuousAt (by fun_prop)) (Continuous.continuousAt (by fun_prop)) (by simp only [z]; /-> ⊢ (HH 0 1 + HH 1 0) ^ 2 < 4 * HH 0 0 * HH 1 1 -/ exact F.2.2.1.2)
  obtain ⟨e,h,a,b⟩ := (a.and b).exists_gt
  --> e : ℝ;  h : 0 < e;  a : v 0 0 e < 0;  b : (v 0 1 e + v 1 0 e) ^ 2 < 4 * v 0 0 e * v 1 1 e
  let f (p q : ℝ) (x) := p*Y e 0 x+q*Y e 1 x
  have k (a) : HasCompactSupport (Y e a) := (cC.comp_smul h.ne').mul_right
  have S (p q) : Sm (f p q) := (contDiff_const.mul (sY e 0)).add (contDiff_const.mul (sY e 1))
  have C (p q) : HasCompactSupport (f p q) := HasCompactSupport.add (k 0).mul_left (k 1).mul_left
  have I (a b) : ∃ n, HI (fun x => Y e a x*Y e b x) n := ⟨_,ci (k b) (sY e b).continuous (sY e a).continuous,rfl⟩
  choose n I using I
  --> n : ℕ → ℕ → ℝ;  I : ∀ (a b : ℕ), HI (fun x => Y e a x * Y e b x) (n a b)
  have N (p q) : HI (fun x => f p q x^2) (p^2*n 0 0+2*p*q*n 0 1+q^2*n 1 1) := ((((I 0 0).cm (p^2)).add ((I 0 1).cm (2*p*q))).add ((I 1 1).cm (q^2))).cg (fun x => by simp only [f]; ring) rfl
  have Q (p q : ℝ) (o : p≠0 ∨ q≠0) : states.energy (f p q)-en 0*(∫ x, f p q x^2)<0 := by
    have d (i k x) := (dl (S p q) i k x).unique (((dl (sY e 0) i k x).const_mul p).add ((dl (sY e 1) i k x).const_mul q))
    --> d : ∀ (i : Fin 6) (k : Fin 3) (x : X), D (f p q) i k x = p * D (Y e 0) i k x + q * D (Y e 1) i k x
    have H := (((V 0 0 e).cm (p^2)).add (((V 0 1 e).add (V 1 0 e)).cm (p*q))).add ((V 1 1 e).cm (q^2))
    --> H : HI (fun x => p ^ 2 * qd (Y e 0) (Y e 0) x + p * q * (qd (Y e 0) (Y e 1) x + qd (Y e 1) (Y e 0) x) + q ^ 2 * qd (Y e 1) (Y e 1) x) (p ^ 2 * v 0 0 e + p * q * (v 0 1 e + v 1 0 e) + q ^ 2 * v 1 1 e)
    rw [(N p q).e,← ((iE (S p q) (C p q)).sub ((N p q).cm (en 0))).e,(H.cg (fun x => ?_) rfl).e]
    --> ⊢ p ^ 2 * v 0 0 e + p * q * (v 0 1 e + v 1 0 e) + q ^ 2 * v 1 1 e < 0
    · by_cases y : q=0
      --> y : q = 0
      · have : 0<p^2 := sq_pos_iff.2 (by tauto)
        rw [y]; /-> ⊢ p ^ 2 * v 0 0 e + p * 0 * (v 0 1 e + v 1 0 e) + 0 ^ 2 * v 1 1 e < 0 -/ nlinarith only [this,a]
      --> y : ¬q = 0
      · by_contra g
        --> g : ¬p ^ 2 * v 0 0 e + p * q * (v 0 1 e + v 1 0 e) + q ^ 2 * v 1 1 e < 0  ⊢ False
        linarith [mul_nonneg (neg_pos.2 a).le (not_lt.1 g),mul_pos (sq_pos_iff.2 y) (sub_pos.2 b),sq_nonneg (2*p*v 0 0 e+q*(v 0 1 e+v 1 0 e))]
    --> x : X
    --> ⊢ kinetic states.mass (f p q) x + states.potential x * f p q x ^ 2 - en 0 * f p q x ^ 2 = p ^ 2 * qd (Y e 0) (Y e 0) x + p * q * (qd (Y e 0) (Y e 1) x + qd (Y e 1) (Y e 0) x) + q ^ 2 * qd (Y e 1) (Y e 1) x
    · simp only [kin,d]; simp only [qd,f,Fin.sum_univ_six,Fin.sum_univ_three]; ring
  obtain ⟨u,t,w,H⟩ := gs (a:=n 0 0) (b:=n 0 1) (c:=n 1 1) fun p q o => by
    --> p q : ℝ;  o : p ≠ 0 ∨ q ≠ 0  ⊢ 0 < p ^ 2 * n 0 0 + 2 * p * q * n 0 1 + q ^ 2 * n 1 1
    rw [← (N p q).e]
    --> ⊢ 0 < ∫ (x : X), f p q x ^ 2
    by_cases y : f p q=0
    --> y : f p q = 0
    · have := Q p q o; rw [y] at this; /-> this : states.energy 0 - en 0 * ∫ (x : X), 0 x ^ 2 < 0 -/ simp [Particles.energy,kinetic] at this
    --> y : ¬f p q = 0
    obtain ⟨x,y⟩ := Function.ne_iff.1 y
    --> x : X;  y : f p q x ≠ 0 x
    exact integral_pos_of_integrable_nonneg_nonzero (x:=x) ((S p q).continuous.pow 2) (N p q).i (fun x => sq_nonneg _) (pow_ne_zero 2 y)
  --> u t w : ℝ
  --> H : ∀ (s t_1 : ℝ), (s * u + t_1 * t) ^ 2 * n 0 0 + 2 * (s * u + t_1 * t) * (t_1 * w) * n 0 1 + (t_1 * w) ^ 2 * n 1 1 = s ^ 2 + t_1 ^ 2
  refine ⟨![f u 0,f t w],fun c o => ?_⟩
  --> c : Fin 2 → ℝ;  o : ∑ a, c a ^ 2 = 1
  --> ⊢ states.IsState (∑ a, c a • ![f u 0, f t w] a) ∧ states.energy (∑ a, c a • ![f u 0, f t w] a) ≤ en 0
  have E : ∑ a, c a • ![f u 0,f t w] a=f (c 0*u+c 1*t) (c 1*w) := by ext x; simp [f]; /-> x : X  ⊢ c 0 * (u * Y e 0 x) + c 1 * (t * Y e 0 x + w * Y e 1 x) = (c 0 * u + c 1 * t) * Y e 0 x + c 1 * w * Y e 1 x -/ ring
  rw [Fin.sum_univ_two] at o
  --> o : c 0 ^ 2 + c 1 ^ 2 = 1
  have m := (H _ _).trans o
  --> m : (c 0 * u + c 1 * t) ^ 2 * n 0 0 + 2 * (c 0 * u + c 1 * t) * (c 1 * w) * n 0 1 + (c 1 * w) ^ 2 * n 1 1 = 1
  have M := (N _ _).e.trans m
  --> M : ∫ (x : X), f (c 0 * u + c 1 * t) (c 1 * w) x ^ 2 = 1
  have q := Q (c 0*u+c 1*t) (c 1*w) (by by_contra! g; rw [g.1,g.2] at m; /-> m : 0 ^ 2 * n 0 0 + 2 * 0 * 0 * n 0 1 + 0 ^ 2 * n 1 1 = 1;  g : c 0 * u + c 1 * t = 0 ∧ c 1 * w = 0  ⊢ False -/ simp at m)
  --> q : states.energy (f (c 0 * u + c 1 * t) (c 1 * w)) - en 0 * ∫ (x : X), f (c 0 * u + c 1 * t) (c 1 * w) x ^ 2 < 0
  rw [M] at q; rw [E]
  --> q : states.energy (f (c 0 * u + c 1 * t) (c 1 * w)) - en 0 * 1 < 0
  --> ⊢ states.IsState (f (c 0 * u + c 1 * t) (c 1 * w)) ∧ states.energy (f (c 0 * u + c 1 * t) (c 1 * w)) ≤ en 0
  exact ⟨⟨S _ _,C _ _,alw F _ _ _,M⟩,by linarith only [q]⟩
theorem main : Facts → Claim (-40.366) ∧ ¬Claim (-27.6823) := by
  intro F
  --> F : Facts
  let S := {E : ℝ | ∃ ψ : Fin 2 → X → ℝ, ∀ c : Fin 2 → ℝ, ∑ a, c a^2=1 → states.IsState (∑ a, c a • ψ a) ∧ states.energy (∑ a, c a • ψ a)≤E}
  have u : en 0∈S := upp F
  have l : ∀ E∈S, -40.366≤E := fun E ⟨f,h⟩ => by
    --> E : ℝ;  x✝ : E ∈ S;  f : Fin 2 → X → ℝ
    --> h : ∀ (c : Fin 2 → ℝ), ∑ a, c a ^ 2 = 1 → states.IsState (∑ a, c a • f a) ∧ states.energy (∑ a, c a • f a) ≤ E
    --> ⊢ -40.366 ≤ E
    have k := h ![1,0] (by simp)
    --> k : states.IsState (∑ a, ![1, 0] a • f a) ∧ states.energy (∑ a, ![1, 0] a • f a) ≤ E
    exact (low F k.1).trans k.2
  exact ⟨le_csInf ⟨_,u⟩ l,not_le.2 ((csInf_le ⟨_,l⟩ u).trans_lt F.2.2.2.2.2.2.1.1)⟩
```
